# BeBH₃⁺: inverse square: bounds proved in Lean

## Problem

I want rigorous lower and upper bounds on the electrons' inverse square distance from a nucleus in the ground state of the cluster BeBH₃⁺. That is the mean of Σ 1/rᵢ², where rᵢ is electron i's distance from the hydrogen nucleus at (-0.541, 0.087, 1.955), in bohr⁻². The Hamiltonian is the nonrelativistic Coulomb one, with fixed point nuclei, whose positions the Lean file below gives in bohr. If the lowest level is degenerate, I want the least value over its real wave functions.

## Result

The exact value is between 0 and 194.285.

## The claim in Lean 4

```lean
import Mathlib

open MeasureTheory

abbrev Space := EuclideanSpace ℝ (Fin 3)

/-- `N` quantum particles: their masses, their potential energy, and a condition on their wave function. -/
structure Particles (N : ℕ) where
  mass : Fin N → ℝ
  potential : (Fin N → Space) → ℝ
  Allowed : ((Fin N → Space) → ℝ) → Prop

def Particles.IsState {N : ℕ} (S : Particles N) (ψ : (Fin N → Space) → ℝ) : Prop :=
  ContDiff ℝ (⊤ : ℕ∞) ψ ∧ HasCompactSupport ψ ∧ S.Allowed ψ ∧ ∫ x, ψ x ^ 2 = 1

noncomputable def kinetic {N : ℕ} (mass : Fin N → ℝ) (ψ : (Fin N → Space) → ℝ)
    (x : Fin N → Space) : ℝ :=
  ∑ i, ∑ k, fderiv ℝ ψ x (Pi.single i (EuclideanSpace.single k 1)) ^ 2 / (2 * mass i)

noncomputable def Particles.energy {N : ℕ} (S : Particles N) (ψ : (Fin N → Space) → ℝ) : ℝ :=
  ∫ x, (kinetic S.mass ψ x + S.potential x * ψ x ^ 2)

noncomputable def Particles.groundEnergy {N : ℕ} (S : Particles N) : ℝ :=
  sInf (S.energy '' {ψ | S.IsState ψ})

/-- The Pauli principle for electrons, of which the first `up` have spin up and the rest spin down. -/
def Pauli {N : ℕ} (up : ℕ) (ψ : (Fin N → Space) → ℝ) : Prop :=
  ∀ i j : Fin N, i ≠ j → (i.val < up ↔ j.val < up) → ∀ x, ψ (x ∘ Equiv.swap i j) = -ψ x

/-- The Coulomb energy of electrons at `x`, among nuclei given as (charge, position). -/
noncomputable def coulomb {N : ℕ} (nuclei : List (ℝ × Space)) (x : Fin N → Space) : ℝ :=
  ∑ i, ((∑ j ∈ Finset.Iio i, 1 / ‖x i - x j‖) - (nuclei.map fun n => n.1 / ‖x i - n.2‖).sum)

/-- The Coulomb repulsion of the nuclei, with each pair counted once. -/
noncomputable def nuclearRepulsion : List (ℝ × Space) → ℝ
  | [] => 0
  | n :: rest => (rest.map fun m => n.1 * m.1 / ‖n.2 - m.2‖).sum + nuclearRepulsion rest

/-- `N` electrons, `up` of them with spin up, among fixed nuclei. -/
noncomputable def molecule (N up : ℕ) (nuclei : List (ℝ × Space)) : Particles N where
  mass _ := 1
  potential x := coulomb nuclei x + nuclearRepulsion nuclei
  Allowed := Pauli up

/-- The same particles, with a further condition on their wave function. -/
def Particles.restrict {N : ℕ} (S : Particles N) (P : ((Fin N → Space) → ℝ) → Prop) : Particles N :=
  { S with Allowed := fun ψ => S.Allowed ψ ∧ P ψ }

/-- The same particles, with `V` added to their potential energy. -/
def Particles.perturb {N : ℕ} (S : Particles N) (V : (Fin N → Space) → ℝ) : Particles N :=
  { S with potential := fun x => S.potential x + V x }

/-- The energy levels, by the min-max principle. They are counted from 0, with multiplicity. -/
noncomputable def Particles.level {N : ℕ} (S : Particles N) (k : ℕ) : ℝ :=
  sInf {E | ∃ ψ : Fin (k + 1) → (Fin N → Space) → ℝ, ∀ c : Fin (k + 1) → ℝ, ∑ a, c a ^ 2 = 1 →
    S.IsState (∑ a, c a • ψ a) ∧ S.energy (∑ a, c a • ψ a) ≤ E}

noncomputable def mean {N : ℕ} (f ψ : (Fin N → Space) → ℝ) : ℝ :=
  ∫ x, f x * ψ x ^ 2

/-- The value of `A` in the ground state, or its least value if there are several: the lower limit of
`A ψ` as the energy of `ψ` tends to the lowest. -/
noncomputable def Particles.groundValue {N : ℕ} (S : Particles N) (A : ((Fin N → Space) → ℝ) → ℝ) : ℝ :=
  sSup {a | ∃ ε > 0, ∀ ψ, S.IsState ψ → S.energy ψ ≤ S.groundEnergy + ε → a ≤ A ψ}

noncomputable def nuclei : List (ℝ × Space) :=
  [(5, !₂[-0.135, -1.175, 0]), (4, !₂[0.226, 2.221, 0]), (1, !₂[-0.541, 0.087, -1.955]),
   (1, !₂[-0.541, 0.087, 1.955]), (1, !₂[0.852, -3.178, 0])]

noncomputable def quantity : ℝ :=
  (molecule 11 6 nuclei).groundValue (mean fun x => ∑ i, 1 / ‖x i - !₂[-0.541, 0.087, 1.955]‖ ^ 2)

def Claim (bound : ℝ) : Prop :=
  bound ≤ quantity
```

## Numerical facts

These assertions were checked in ball arithmetic. The proof assumes them, as the proposition `Facts` about exact real numbers, with their definitions in the namespace `Numerics`. A body of `...` stands for an array in the certificate.

```python
bits=512
def co(j:Nat)->Real:
    return (((((((113889999368486901803/9223372036854775808) if j<1 else ((-40741064417533445582067/36893488147419103232) if j<2 else (281902103259635058190997341447/11068046444225730969600000))) if j<3 else (((402249679081375131340597617453/1844674407370955161600000) if j<4 else (-36596417752920820973487150685037/3320413933267719290880000)) if j<5 else ((-14262043684317804840886634238267/461168601842738790400000) if j<6 else … (the rest is mostly numbers)
def ta(i:Nat,k:Nat)->Real:
    return sum(co(j)*(i/10000)**(j-k)*choose(j,k) for j in range(113))
assert all(sum(abs(ta(i,k+1))*(1/10000)**(k+1) for k in range(112))<=ta(i,0) for i in range(8661))
```

## Proof

Comments that start with `-->` or `/->` are Lean's own output: what is new in the first goal and its hypotheses before the next tactic, apart from very long entries. In them, … is a subterm that hasn't changed since that goal or hypothesis was last shown.

```lean
set_option maxHeartbeats 2000000
set_option maxRecDepth 10000
noncomputable section
open Filter Topology
abbrev X (n:ℕ) := Fin n  →  Space
abbrev ee (k:Fin 3) : Space := EuclideanSpace.single k 1
def D {n} (f:X n → ℝ) (i:Fin n) (k:Fin 3) (x:X n) := fderiv ℝ f x (Pi.single i (ee k))
def T {n} (f:X n → ℝ) (i:Fin n) (x:X n) := (∑ k, D f i k x^2)/2
def q {n} (V f:X n → ℝ) (x:X n) := (∑ i,T f i x)+V x*f x^2
def U (l:List (ℝ×Space)) (y:Space) := (l.map fun n=>n.1/‖y-n.2‖).sum
def V {n} (e:ℝ) (x:X n) := coulomb nuclei x+e
@[fun_prop] lemma Dc {n} {f:X n → ℝ} (h:ContDiff ℝ 1 f) (i k) : Continuous (D f i k) :=
  (h.continuous_fderiv (by simp)).clm_apply continuous_const
lemma van {n} {f:X n → ℝ} {x} (h:x∉tsupport f) : f x=0 ∧ ∀ i k,D f i k x=0 :=
  ⟨image_eq_zero_of_notMem_tsupport h,by simp [D,fderiv_of_notMem_tsupport ℝ h]⟩
lemma cs {n} {f g:X n → ℝ} (h:HasCompactSupport f) (H:∀ x,f x=0 → (∀ i k,D f i k x=0) → g x=0) : HasCompactSupport g :=
  HasCompactSupport.intro h fun x hx=>H x (van hx).1 (van hx).2
macro "csp " h:term : tactic => `(tactic|exact cs $h (fun x a b=>by simp [T,q,a,b]))
macro "intg " h:term : tactic => `(tactic|exact Continuous.integrable_of_hasCompactSupport (by (try unfold T); fun_prop) (by csp $h))
abbrev ins (i:Fin 11) (y:Space) (z:X 10) : X 11 := i.insertNth y z
def eqv (i:Fin 11) : Space×X 10 ≃ᵐ X 11 := (MeasurableEquiv.piFinSuccAbove (fun _=>Space) i).symm
lemma mp (i) : MeasurePreserving (eqv i) (volume.prod volume) volume := (volume_preserving_piFinSuccAbove (fun _=>Space) i).symm
lemma ii (i) (f:X 11 → ℝ) : Integrable (fun p:Space×X 10=>f (ins i p.1 p.2)) (volume.prod volume) ↔ Integrable f :=
  (mp i).integrable_comp_emb (eqv i).measurableEmbedding
lemma ie (i) (f:X 11 → ℝ) : ∫ p:Space×X 10,f (ins i p.1 p.2) ∂(volume.prod volume) = ∫ x,f x := (mp i).integral_comp' f
lemma sing (i:Fin 11) (c:X 10 → Space) (hc:Continuous c) (m:ℕ) (hm:m<3) {h:X 11 → ℝ} (h1:Continuous h) (h2:HasCompactSupport h) :
    Integrable fun x=>h x/‖x i-c (fun j=>x (i.succAbove j))‖^m := by
  obtain ⟨R,hR⟩ := h2.isCompact.exists_bound_of_continuousOn (f:=fun x=>x i-c (fun j=>x (i.succAbove j))) (by fun_prop)
  --> R : ℝ;  hR : ∀ x ∈ tsupport h, ‖x i - c fun j => x (i.succAbove j)‖ ≤ R
  let K := (Metric.ball (0:Space) (R+1)).indicator fun y=>(‖y‖^m)⁻¹
  have k : Integrable K := by
    rw [integrable_indicator_iff measurableSet_ball]
    --> ⊢ IntegrableOn (fun y => (‖y‖ ^ m)⁻¹) (Metric.ball 0 (R + 1)) volume
    apply integrableOn_ball_of_norm_le_rpow (C:=1) (α:=m) (by simp) (by simpa using hm)
    --> ⊢ ∀ᵐ (x : Space) ∂volume.restrict (Metric.ball 0 (R + 1)), ‖(‖x‖ ^ m)⁻¹‖ ≤ 1 * ‖x‖ ^ (-↑m)
    · simp
    --> ⊢ AEStronglyMeasurable (fun y => (‖y‖ ^ m)⁻¹) volume
    · exact Measurable.aestronglyMeasurable (by fun_prop)
  have km : Measurable K := Measurable.indicator (by fun_prop) measurableSet_ball
  let S := (fun (x:X 11) j=>x (i.succAbove j)) '' tsupport h
  have s : IsCompact S := h2.isCompact.image (by fun_prop)
  let L := S.indicator fun _=>(1:ℝ)
  have l : Integrable L := (integrable_indicator_iff s.measurableSet).2 (continuousOn_const.integrableOn_compact s)
  have lm : Measurable L := measurable_const.indicator s.measurableSet
  have a : Integrable fun x:X 11=>K (x i-c (fun j=>x (i.succAbove j)))*L (fun j=>x (i.succAbove j)) := by
    rw [←ii i]; simp only [ins,Fin.insertNth_apply_same,Fin.insertNth_apply_succAbove]
    --> ⊢ Integrable (fun p => K (p.1 - c fun j => p.2 j) * L fun j => p.2 j) (volume.prod volume)
    rw [integrable_prod_iff' (Measurable.aestronglyMeasurable (by fun_prop))]
    --> ⊢ (∀ᵐ (y : X 10), Integrable (fun x => K ((x, y).1 - c fun j => (x, y).2 j) * L fun j => (x, y).2 j) volume) ∧ Integrable (fun y => ∫ (x : Space), ‖K ((x, y).1 - c fun j => (x, y).2 j) * L fun j => (x, y).2 j‖) volume
    refine ⟨.of_forall fun z=>(k.comp_sub_right (c z)).mul_const (L z),?_⟩
    --> ⊢ Integrable (fun y => ∫ (x : Space), ‖K ((x, y).1 - c fun j => (x, y).2 j) * L fun j => (x, y).2 j‖) volume
    simp only [norm_mul,integral_mul_const,integral_sub_right_eq_self (fun y=>‖K y‖)]
    --> ⊢ Integrable (fun y => (∫ (x : Space), ‖K x‖ ∂volume) * ‖L fun j => y j‖) volume
    exact l.norm.const_mul _
  obtain ⟨B,hB⟩ := h2.exists_bound_of_continuous h1
  --> B : ℝ;  hB : ∀ (x : X 11), ‖h x‖ ≤ B
  refine (a.bdd_mul h1.aestronglyMeasurable (.of_forall hB)).congr (.of_forall fun x=>?_)
  --> x : X 11
  --> ⊢ (fun x => h x * (K (x i - c fun j => x (i.succAbove j)) * L fun j => x (i.succAbove j))) x = … x
  by_cases hx:x∈tsupport h
  --> hx : x ∈ tsupport h
  · have u : (fun j=>x (i.succAbove j))∈S := ⟨x,hx,rfl⟩
    have v := (hR x hx).trans_lt (lt_add_one R)
    --> v : ‖x i - c fun j => x (i.succAbove j)‖ < R + 1
    simp [K,L,u,v,div_eq_mul_inv]
  --> hx : x ∉ tsupport h
  · simp [(van hx).1]
lemma sg (i:Fin 11) (a:Space) {h:X 11 → ℝ} (h1:Continuous h) (h2:HasCompactSupport h) : Integrable fun x=>h x/‖x i-a‖^2 :=
  sing i (fun _=>a) continuous_const 2 (by simp) h1 h2
section
variable {f:X 11 → ℝ} (hf:ContDiff ℝ 1 f) (hc:HasCompactSupport f)
include hf hc
lemma iU (l i) : Integrable fun x=>U l (x i)*f x^2 := by
  induction l with
  --> ⊢ Integrable (fun x => U [] (x i) * f x ^ 2) volume
  | nil => simp [U]
  | cons a l ih =>
    --> a : ℝ × Space;  ih : Integrable (fun x => U l (x i) * f x ^ 2) volume
    --> ⊢ Integrable (fun x => U (a :: l) (x i) * f x ^ 2) volume
    refine ((sing i (fun _=>a.2) continuous_const 1 (by simp) (h:=fun x=>a.1*f x^2) (by fun_prop) (by csp hc)).add ih).congr (.of_forall fun x=>?_)
    --> x : X 11  ⊢ ((fun x => a.1 * f x ^ 2 / ‖x i - a.2‖ ^ 1) + fun x => U l (x i) * f x ^ 2) x = … x
    simp [U];/-> ⊢ a.1 * f x ^ 2 / ‖x i - a.2‖ + (List.map (fun n => n.1 / ‖x i - n.2‖) l).sum * f x ^ 2 = (a.1 / ‖x i - a.2‖ + (List.map (fun n => n.1 / ‖x i - n.2‖) l).sum) * f x ^ 2 -/ ring
lemma iV (e) : Integrable fun x=>V e x*f x^2 := by
  simp only [V,coulomb,add_mul,Finset.sum_mul,sub_mul]
  --> ⊢ Integrable (fun x => ∑ x_1, (∑ i < x_1, 1 / ‖x x_1 - x i‖ * f x ^ 2 - (List.map (fun n => n.1 / ‖x x_1 - n.2‖) nuclei).sum * f x ^ 2) + e * f x ^ 2) volume
  refine Integrable.fun_add (integrable_finset_sum _ fun i _=>Integrable.sub (integrable_finset_sum _ fun j hj=>?_) (iU hf hc _ i)) (by intg hc)
  --> i : Fin 11;  x✝ : i ∈ Finset.univ;  j : Fin 11;  hj : j ∈ Finset.Iio i
  --> ⊢ Integrable (fun x => 1 / ‖x i - x j‖ * f x ^ 2) volume
  obtain ⟨k,rfl⟩ := Fin.exists_succAbove_eq (Finset.mem_Iio.1 hj).ne
  --> k : Fin 10;  hj : i.succAbove k ∈ Finset.Iio i
  --> ⊢ Integrable (fun x => 1 / ‖x i - x (i.succAbove k)‖ * f x ^ 2) volume
  simpa [div_eq_inv_mul] using sing i (fun z=>z k) (by fun_prop) 1 (by simp) (h:=fun x=>f x^2) (by fun_prop) (by csp hc)
lemma iT (i) : Integrable fun x=>T f i x := by intg hc
lemma i2 : Integrable fun x=>f x^2 := by intg hc
lemma iq (e) : Integrable (q (V e) f) := (integrable_finset_sum _ fun i _=>iT hf hc i).add (iV hf hc e)
end
lemma imul {h a:X 11 → ℝ} (i:Integrable h) (c:HasCompactSupport h) (ha:Continuous a) : Integrable fun x=>a x*h x :=
  (i.integrableOn.continuousOn_mul ha.continuousOn c).integrable_of_forall_notMem_eq_zero fun x hx=>by simp [(van hx).1]
lemma line {E} [NormedAddCommGroup E] [NormedSpace ℝ E] {f:E → ℝ} (h:ContDiff ℝ 1 f) (x v:E) : HasDerivAt (fun t:ℝ=>f (x+t•v)) (fderiv ℝ f x v) 0 :=
  (h.differentiable (by simp) x).hasFDerivAt.hasLineDerivAt v
lemma Dq {n} {f:X n → ℝ} (h:ContDiff ℝ 1 f) {i k x d} (H:HasDerivAt (fun t:ℝ=>f (x+t•(Pi.single i (ee k):X n))) d 0) : D f i k x=d := (line h _ _).unique H
abbrev oo : WithTop ℕ∞ := (⊤:ℕ∞)
lemma o1 : 1 ≤ oo := by simp [oo]
def Pos (e:ℝ) := ∀ f:X 11 → ℝ,ContDiff ℝ oo f → HasCompactSupport f → Pauli 6 f → 0 ≤ ∫ x,q (V e) f x
lemma cou {n} (x:X n) : coulomb nuclei x=(∑ i,∑ j,1/‖x i-x j‖)/2-∑ i,U nuclei (x i) := by
  have h (i j) : 1/‖x i-x j‖=(if j < i then 1/‖x i-x j‖ else 0)+(if i<j then 1/‖x j-x i‖ else 0) := by
    rcases lt_trichotomy i j with h|h|h
    --> h : i < j
    · simp [h,h.not_gt,norm_sub_rev]
    --> h : i = j
    · simp [h]
    --> h : j < i
    · simp [h,h.not_gt]
  rw [Finset.sum_congr rfl fun i _=>Finset.sum_congr rfl fun j _=>h i j]
  --> ⊢ coulomb nuclei x = (∑ i, ∑ j, ((if j < i then 1 / ‖x i - x j‖ else 0) + if i < j then 1 / ‖x j - x i‖ else 0)) / 2 - ∑ i, U nuclei (x i)
  simp only [Finset.sum_add_distrib]
  --> ⊢ coulomb nuclei x = ((∑ x_1, ∑ x_2, if x_2 < x_1 then 1 / ‖x x_1 - x x_2‖ else 0) + ∑ x_1, ∑ x_2, if x_1 < x_2 then 1 / ‖x x_2 - x x_1‖ else 0) / 2 - ∑ i, U nuclei (x i)
  rw [Finset.sum_comm (f:=fun i j=>if i<j then 1/‖x j-x i‖ else 0)]
  --> ⊢ coulomb nuclei x = (… + ∑ y, ∑ x_1, if x_1 < y then 1 / ‖x y - x x_1‖ else 0) / 2 - ∑ i, U nuclei (x i)
  simp [coulomb,U,←Finset.sum_filter,Finset.filter_gt_eq_Iio]
lemma Vi (e i y z) : V e (ins i y z)=V e z+(∑ j,1/‖y-z j‖)-U nuclei y := by
  simp only [V,cou,Fin.sum_univ_succAbove _ i]
  --> ⊢ (1 / ‖ins i y z i - ins i y z i‖ + ∑ i_1, 1 / ‖ins i y z i - ins i y z (i.succAbove i_1)‖ + ∑ i_1, (1 / ‖ins i y z (i.succAbove i_1) - ins i y z i‖ + ∑ i_2, 1 / ‖ins i y z (i.succAbove i_1) - ins i y z (i.succAbove i_2)‖)) / 2 - (U nuclei (ins i y z i) + ∑ i_1, U nuclei (ins i y z (i.succAbove i_1))) + e = (∑ i, ∑ j, 1 / ‖z i - z j‖) / 2 - ∑ i, U nuclei (z i) + e + ∑ j, 1 / ‖y - z j‖ - U nuclei y
  simp [Finset.sum_add_distrib,norm_sub_rev _ y];/-> ⊢ (∑ x, ‖y - z x‖⁻¹ + (∑ x, ‖y - z x‖⁻¹ + ∑ x, ∑ x_1, ‖z x - z x_1‖⁻¹)) / 2 - (U nuclei y + ∑ x, U nuclei (z x)) + e = (∑ x, ∑ x_1, ‖z x - z x_1‖⁻¹) / 2 - ∑ x, U nuclei (z x) + e + ∑ x, ‖y - z x‖⁻¹ - U nuclei y -/ ring
lemma perm {f:X 11 → ℝ} (h:ContDiff ℝ 1 f) (e) (s:Equiv.Perm (Fin 11)) (c:ℝ) :
    ∫ x,q (V e) (fun x=>c*f (x∘s)) x=c^2*∫ x,q (V e) f x := by
  have d (i k x) : D (fun x=>c*f (x∘s)) (s i) k x=c*D f i k (x∘s) := by
    apply Dq (by unfold Function.comp;/-> ⊢ ContDiff ℝ 1 fun x => c * f fun x_1 => x (s x_1) -/ fun_prop)
    --> ⊢ HasDerivAt (fun t => c * f ((x + t • Pi.single (s i) (ee k)) ∘ ⇑s)) (c * D f i k (x ∘ ⇑s)) 0
    refine ((line h (x∘s) _).const_mul c).congr_of_eventuallyEq (.of_forall fun t=>?_)
    --> t : ℝ  ⊢ … t = (fun y => c * f (x ∘ ⇑s + y • Pi.single i (ee k))) t
    dsimp only;congr 2;funext j;/-> j : Fin 11  ⊢ ((x + t • Pi.single (s i) (ee k)) ∘ ⇑s) j = (x ∘ ⇑s + t • Pi.single i (ee k)) j -/ simp [Pi.single_apply]
  have v (x:X 11) : V e (x∘s)=V e x := by
    simp only [V,cou,Function.comp]
    --> ⊢ (∑ x_1, ∑ x_2, 1 / ‖x (s x_1) - x (s x_2)‖) / 2 - ∑ x_1, U nuclei (x (s x_1)) + e = (∑ i, ∑ j, 1 / ‖x i - x j‖) / 2 - ∑ i, U nuclei (x i) + e
    rw [Equiv.sum_comp s (fun i=>U nuclei (x i))]
    --> ⊢ … - ∑ i, U nuclei (x i) + e = …
    congr 3
    --> ⊢ ∑ x_1, ∑ x_2, 1 / ‖x (s x_1) - x (s x_2)‖ = ∑ i, ∑ j, 1 / ‖x i - x j‖
    exact Fintype.sum_equiv s _ _ fun i=>Fintype.sum_equiv s _ _ fun j=>rfl
  have := (volume_measurePreserving_piCongrLeft (fun _:Fin 11=>Space) s).symm.integral_comp' (q (V e) f)
  --> this : ∫ (x : Fin 11 → Space), q (V e) f ((MeasurableEquiv.piCongrLeft (fun x => Space) s).symm x) = ∫ (y : Fin 11 → Space), q (V e) f y
  rw [←this,←integral_const_mul];congr 1;funext x
  --> x : X 11
  --> ⊢ q (V e) (fun x => c * f (x ∘ ⇑s)) x = c ^ 2 * q (V e) f ((MeasurableEquiv.piCongrLeft (fun x => Space) s).symm x)
  change _=c^2*q (V e) f (x∘s)
  --> ⊢ q (V e) (fun x => c * f (x ∘ ⇑s)) x = c ^ 2 * q (V e) f (x ∘ ⇑s)
  rw [q,←Equiv.sum_comp s]
  --> ⊢ ∑ i, T (fun x => c * f (x ∘ ⇑s)) (s i) x + V e x * (c * f (x ∘ ⇑s)) ^ 2 = c ^ 2 * q (V e) f (x ∘ ⇑s)
  simp only [q,T,d,v,mul_pow,←Finset.mul_sum,←Finset.sum_div];/-> ⊢ (c ^ 2 * ∑ i, ∑ i_1, D f i i_1 (x ∘ ⇑s) ^ 2) / 2 + V e x * (c ^ 2 * f (x ∘ ⇑s) ^ 2) = c ^ 2 * ((∑ i, ∑ k, D f i k (x ∘ ⇑s) ^ 2) / 2 + V e x * f (x ∘ ⇑s) ^ 2) -/ ring
lemma sqs (S:Finset (Fin 11)) (a:Fin 11 → ℝ) (h:∀ i j,j≠i → a i*a j=0) : (∑ i∈S,a i)^2=∑ i∈S,a i^2 := …  -- left out, as it's much like another proof
def PP (i:Fin 11) (f:X 11 → ℝ) := ∀ a b:Fin 11,a≠i → b≠i → a≠b → (a.val<6↔b.val<6) → ∀ x,f (x∘Equiv.swap a b)= -f x
lemma anti {e} (P:Pos e) {f:X 11 → ℝ} (h:ContDiff ℝ oo f) (c:HasCompactSupport f) (i) (p:PP i f) (R:ℝ)
    (H:∀ x∈tsupport f,R<‖x i‖ ∧ ∀ j,j≠i → ‖x j‖ ≤ R) : 0 ≤ ∫ x,q (V e) f x := by
  let S := Finset.univ.filter fun j:Fin 11=>(j.val<6↔i.val<6)
  let g (j) (x:X 11) := (if j=i then 1 else -1)*f (x∘Equiv.swap i j)
  have gs (j) : ContDiff ℝ oo (g j) := contDiff_const.mul (h.comp (by unfold Function.comp;/-> j : Fin 11  ⊢ ContDiff ℝ oo fun x x_1 => x ((Equiv.swap i j) x_1) -/ fun_prop))
  have g1 (j) := (gs j).of_le o1
  --> g1 : ∀ (j : Fin 11), ContDiff ℝ 1 (g j)
  have ts (j x) (hx:x∈tsupport (g j)) : x∘Equiv.swap i j∈tsupport f :=
    tsupport_comp_subset_preimage f (f:=fun x:X 11=>x∘Equiv.swap i j) (by fun_prop) (tsupport_mul_subset_right hx)
  have gc (j) : HasCompactSupport (g j) :=
    (c.isCompact.image (f:=fun x:X 11=>x∘Equiv.swap i j) (by fun_prop)).of_isClosed_subset (isClosed_tsupport _) fun x hx=>⟨_,ts j x hx,by funext k;/-> j : Fin 11;  x : Fin 11 → Space;  hx : x ∈ tsupport (g j);  k : Fin 11  ⊢ (fun x => x ∘ ⇑(Equiv.swap i j)) (x ∘ ⇑(Equiv.swap i j)) k = x k -/ simp⟩
  have dj (x a b) (n:b≠a) : x∉tsupport (g a) ∨ x∉tsupport (g b) := by
    by_contra! u
    --> u : x ∈ tsupport (g a) ∧ x ∈ tsupport (g b)  ⊢ False
    have v := (H _ (ts _ _ u.1)).1
    --> v : R < ‖(x ∘ ⇑(Equiv.swap i a)) i‖
    have w := (H _ (ts _ _ u.2)).2 (Equiv.swap i b a) (by grind)
    --> w : ‖(x ∘ ⇑(Equiv.swap i b)) ((Equiv.swap i b) a)‖ ≤ R
    simp at v w;/-> v : R < ‖x a‖;  w : ‖x a‖ ≤ R -/ linarith
  have k1 (b j:Fin 11) (n:b≠i) (hb:b.val<6↔i.val<6) (hj:j.val<6↔i.val<6) (x) : g j (x∘Equiv.swap i b)= -g (Equiv.swap i b j) x := by
    by_cases u:j=i
    --> u : j = i
    · simp [g,u,n]
    --> u : ¬j = i
    by_cases v:j=b
    --> v : j = b
    · simp [g,v,n,Function.comp_def]
    --> v : ¬j = b
    simp only [Equiv.swap_apply_of_ne_of_ne u v,g,if_neg u,neg_one_mul,neg_inj]
    --> ⊢ f ((x ∘ ⇑(Equiv.swap i b)) ∘ ⇑(Equiv.swap i j)) = -f (x ∘ ⇑(Equiv.swap i j))
    rw [←p j b u n v (by tauto)];congr 1;funext k;simp only [Function.comp];congr 1
    --> k : Fin 11  ⊢ (Equiv.swap i b) ((Equiv.swap i j) k) = (Equiv.swap i j) ((Equiv.swap j b) k)
    clear * - u v n;grind
  have pa : Pauli 6 fun x=>∑ j∈S,g j x := by
    intro a b n s x
    --> a b : Fin 11;  n : a ≠ b;  s : ↑a < 6 ↔ ↑b < 6;  x : Fin 11 → Space
    --> ⊢ (fun x => ∑ j ∈ S, g j x) (x ∘ ⇑(Equiv.swap a b)) = -(fun x => ∑ j ∈ S, g j x) x
    dsimp only;rw [←Finset.sum_neg_distrib]
    --> ⊢ ∑ j ∈ S, g j (x ∘ ⇑(Equiv.swap a b)) = ∑ x_1 ∈ S, -g x_1 x
    refine Finset.sum_equiv (Equiv.swap a b) (fun j=>by simp only [S,Finset.mem_filter,Finset.mem_univ];clear * - s;grind) fun j hj=>?_
    --> j : Fin 11;  hj : j ∈ S  ⊢ g j (x ∘ ⇑(Equiv.swap a b)) = -g ((Equiv.swap a b) j) x
    have hj := (Finset.mem_filter.1 hj).2
    --> hj : ↑j < 6 ↔ ↑i < 6
    by_cases u:a=i
    --> u : a = i
    · rw [u] at n s ⊢;/-> n : i ≠ b;  s : ↑i < 6 ↔ ↑b < 6  ⊢ g j (x ∘ ⇑(Equiv.swap i b)) = -g ((Equiv.swap i b) j) x -/ exact k1 b j n.symm s.symm hj x
    --> u : ¬a = i
    by_cases v:b=i
    --> v : b = i
    · rw [v] at s ⊢;rw [Equiv.swap_comm];/-> s : ↑a < 6 ↔ ↑i < 6  ⊢ g j (x ∘ ⇑(Equiv.swap i a)) = -g ((Equiv.swap i a) j) x -/ exact k1 a j u s hj x
    --> v : ¬b = i
    have w : Equiv.swap a b j=i↔j=i := by clear * - u v;grind
    simp only [g,w];rw [←mul_neg,←p a b u v n s];congr 2;funext k;simp only [Function.comp];congr 1
    --> k : Fin 11
    --> ⊢ (Equiv.swap a b) ((Equiv.swap i j) k) = (Equiv.swap i ((Equiv.swap a b) j)) ((Equiv.swap a b) k)
    rw [(Equiv.swap a b).injective.map_swap i j k,Equiv.swap_apply_of_ne_of_ne (Ne.symm u) (Ne.symm v)]
  have z := P (fun x=>∑ j∈S,g j x) (ContDiff.sum fun j _=>gs j) (HasCompactSupport.intro (isCompact_iUnion gc) fun x hx=>Finset.sum_eq_zero fun j _=>(van fun h=>hx (Set.mem_iUnion.2 ⟨j,h⟩)).1) pa
  --> z : 0 ≤ ∫ (x : X 11), q (V e) (fun x => ∑ j ∈ S, g j x) x
  have E (x) : q (V e) (fun x=>∑ j∈S,g j x) x=∑ j∈S,q (V e) (g j) x := by
    have d (l k) : D (fun x=>∑ j∈S,g j x) l k x^2=∑ j∈S,D (g j) l k x^2 := by
      rw [←sqs _ _ fun a b n=>by rcases dj x a b n with h|h <;> simp [(van h).2]]
      --> ⊢ D (fun x => ∑ j ∈ S, g j x) l k x ^ 2 = (∑ i ∈ S, D (g i) l k x) ^ 2
      congr 1;/-> ⊢ D (fun x => ∑ j ∈ S, g j x) l k x = ∑ i ∈ S, D (g i) l k x -/ exact Dq (ContDiff.sum fun j _=>g1 j) (HasDerivAt.fun_sum fun j _=>line (g1 j) _ _)
    simp only [q,T,d,Finset.sum_add_distrib,←Finset.sum_div,←Finset.mul_sum]
    --> ⊢ (∑ i, ∑ x_1, ∑ j ∈ S, D (g j) i x_1 x ^ 2) / 2 + V e x * (∑ j ∈ S, g j x) ^ 2 = (∑ i ∈ S, ∑ i_1, ∑ k, D (g i) i_1 k x ^ 2) / 2 + V e x * ∑ i ∈ S, g i x ^ 2
    rw [sqs _ _ fun a b n=>by rcases dj x a b n with h|h <;> simp [(van h).1]]
    --> ⊢ … + V e x * ∑ i ∈ S, g i x ^ 2 = …
    simp only [Finset.sum_comm (s:=Finset.univ) (t:=S)]
  have F (j) : ∫ x,q (V e) (g j) x=∫ x,q (V e) f x := by
    rw [perm (h.of_le o1)];/-> ⊢ (if j = i then 1 else -1) ^ 2 * ∫ (x : X 11), q (V e) f x = ∫ (x : X 11), q (V e) f x -/ split_ifs <;> simp
  replace z := z.trans_eq (integral_congr_ae (.of_forall E))
  --> z : 0 ≤ ∫ (a : X 11), ∑ j ∈ S, q (V e) (g j) a
  rw [integral_finset_sum _ fun j _=>iq (g1 j) (gc j) e] at z
  --> z : 0 ≤ ∑ i ∈ S, ∫ (a : X 11), q (V e) (g i) a
  simp only [F] at z
  --> z : 0 ≤ ∑ x ∈ S, ∫ (x : X 11), q (V e) f x
  by_contra! n
  --> n : ∫ (x : X 11), q (V e) f x < 0  ⊢ False
  exact z.not_gt (Finset.sum_neg (fun _ _=>n) ⟨i,by simp [S]⟩)
def tb (b:Space → ℝ) (y) := (∑ k,fderiv ℝ b y (ee k)^2)/2
lemma bump (R ε:ℝ) (he:0<ε) : ∃ b:Space → ℝ,ContDiff ℝ oo b ∧ HasCompactSupport b ∧ (∀ y∈tsupport b,R<‖y‖) ∧ 0<∫ y,b y^2 ∧ ∫ y,tb b y ≤ ε*∫ y,b y^2 := by
  obtain ⟨b,s,c,h,-,o⟩ := exists_contDiff_tsupport_subset (n:=⊤) (s:={y:Space|1/2<‖y‖}) (x:=ee 0) ((isOpen_lt continuous_const continuous_norm).mem_nhds (by norm_num [ee]))
  --> b : Space → ℝ;  s : tsupport b ⊆ {y | 1 / 2 < ‖y‖};  c : HasCompactSupport b;  h : ContDiff ℝ (↑⊤) b
  --> o : b (ee 0) = 1
  have p : 0<∫ y,b y^2 := (h.continuous.pow 2).integral_pos_of_hasCompactSupport_nonneg_nonzero (x:=ee 0) (c.comp_left (g:=fun t:ℝ=>t^2) (by simp)) (fun y=>sq_nonneg _) (by simp [o])
  have u : ∀ᶠ t:ℝ in 𝓝 0,t*R<1/2 := ContinuousAt.eventually_lt (by fun_prop) (by fun_prop) (by simp)
  have v : ∀ᶠ t:ℝ in 𝓝 0,t^2*(∫ y,tb b y)<ε*∫ y,b y^2 := ContinuousAt.eventually_lt (by fun_prop) (by fun_prop) (by simpa using mul_pos he p)
  obtain ⟨t,t0,u,v⟩ := (u.and v).exists_gt
  --> t : ℝ;  t0 : 0 < t;  u : t * R < 1 / 2
  --> v : t ^ 2 * ∫ (y : Space), tb b y < ε * ∫ (y : Space), b y ^ 2
  have E (y) : tb (fun y=>b (t•y)) y=t^2*tb b (t•y) := by
    simp [tb,fderiv_comp_smul,mul_pow,←Finset.mul_sum,mul_div_assoc]
  refine ⟨fun y=>b (t•y),h.comp (by fun_prop),c.comp_smul t0.ne',fun y hy=>?_,?_⟩
  --> y : Space;  hy : y ∈ tsupport fun y => b (t • y)  ⊢ R < ‖y‖
  · have : 1/2<‖t•y‖ := s (tsupport_comp_subset_preimage b (f:=fun y:Space=>t•y) (by fun_prop) hy)
    rw [norm_smul,Real.norm_of_nonneg t0.le] at this;/-> this : 1 / 2 < t * ‖y‖ -/ nlinarith
  --> ⊢ 0 < ∫ (y : Space), (fun y => b (t • y)) y ^ 2 ∧ ∫ (y : Space), tb (fun y => b (t • y)) y ≤ ε * ∫ (y : Space), (fun y => b (t • y)) y ^ 2
  simp only [E,integral_const_mul,Measure.integral_comp_smul volume (fun y=>b y^2),Measure.integral_comp_smul volume (tb b),smul_eq_mul]
  --> ⊢ 0 < |(t ^ Module.finrank ℝ Space)⁻¹| * ∫ (x : Space), b x ^ 2 ∧ t ^ 2 * (|(t ^ Module.finrank ℝ Space)⁻¹| * ∫ (x : Space), tb b x) ≤ ε * (|(t ^ Module.finrank ℝ Space)⁻¹| * ∫ (x : Space), b x ^ 2)
  have : 0 < |(t^Module.finrank ℝ Space)⁻¹| := by positivity
  constructor <;> nlinarith
lemma rem {e} (P:Pos e) {f:X 10 → ℝ} (h:ContDiff ℝ oo f) (c:HasCompactSupport f) (i) (p:PP i fun x=>f fun j=>x (i.succAbove j)) (I:Integrable (q (V e) f)) : 0 ≤ ∫ x,q (V e) f x := by
  have h1 := h.of_le o1
  --> h1 : ContDiff ℝ 1 f
  obtain ⟨R,hR⟩ := c.isCompact.isBounded.exists_norm_le
  --> R : ℝ;  hR : ∀ x ∈ tsupport f, ‖x‖ ≤ R
  have key (ε:ℝ) (he:0<ε) : 0 ≤ (∫ x,q (V e) f x)+11*ε*∫ x,f x^2 := by
    obtain ⟨b,bs,bc,br,bp,bt⟩ := bump (R+1/ε) ε he
    --> b : Space → ℝ;  bs : ContDiff ℝ oo b;  bc : HasCompactSupport b
    --> br : ∀ y ∈ tsupport b, R + 1 / ε < ‖y‖;  bp : 0 < ∫ (y : Space), b y ^ 2
    --> bt : ∫ (y : Space), tb b y ≤ ε * ∫ (y : Space), b y ^ 2
    have b1 := bs.of_le o1
    --> b1 : ContDiff ℝ 1 b
    have e1 : 0<1/ε := by positivity
    let g (x:X 11) := b (x i)*f fun j=>x (i.succAbove j)
    have gs : ContDiff ℝ oo g := by fun_prop
    have g1 := gs.of_le o1
    --> g1 : ContDiff ℝ 1 g
    have ts (x) (hx:x∈tsupport g) : x i∈tsupport b ∧ (fun j=>x (i.succAbove j))∈tsupport f :=
      ⟨tsupport_comp_subset_preimage b (f:=fun x:X 11=>x i) (by fun_prop) (tsupport_mul_subset_left hx),tsupport_comp_subset_preimage f (f:=fun (x:X 11) j=>x (i.succAbove j)) (by fun_prop) (tsupport_mul_subset_right hx)⟩
    have gc : HasCompactSupport g := ((bc.isCompact.prod c).image (f:=fun p=>ins i p.1 p.2) (by unfold ins;fun_prop)).of_isClosed_subset (isClosed_tsupport _) fun x hx=>⟨(x i,fun j=>x (i.succAbove j)),ts x hx,Fin.insertNth_self_removeNth i x⟩
    have z := anti P gs gc i (fun a d u v n s x=>by
      --> a d : Fin 11;  u : a ≠ i;  v : d ≠ i;  n : a ≠ d;  s : ↑a < 6 ↔ ↑d < 6;  x : Fin 11 → Space
      --> ⊢ g (x ∘ ⇑(Equiv.swap a d)) = -g x
      have := p a d u v n s x
      --> this : (fun x => f fun j => x (i.succAbove j)) (x ∘ ⇑(Equiv.swap a d)) = -(fun x => f fun j => x (i.succAbove j)) x
      dsimp only at this
      --> this : (f fun j => (x ∘ ⇑(Equiv.swap a d)) (i.succAbove j)) = -f fun j => x (i.succAbove j)
      simp only [g];rw [this];simp [Equiv.swap_apply_of_ne_of_ne u.symm v.symm]) R (fun x hx=>⟨by linarith [br _ (ts x hx).1],fun j n=>by
      --> x : X 11;  hx : x ∈ tsupport g;  j : Fin 11;  n : j ≠ i  ⊢ ‖x j‖ ≤ R
      obtain ⟨k,rfl⟩ := Fin.exists_succAbove_eq n
      --> k : Fin 10;  n : i.succAbove k ≠ i  ⊢ ‖x (i.succAbove k)‖ ≤ R
      exact (norm_le_pi_norm (fun j=>x (i.succAbove j)) k).trans (hR _ (ts x hx).2)⟩)
    --> z : 0 ≤ ∫ (x : X 11), q (V e) g x
    have pt (y z) : q (V e) g (ins i y z) ≤ b y^2*(q (V e) f z+10*ε*f z^2)+tb b y*f z^2 := by
      have d (k) : D g i k (ins i y z)=fderiv ℝ b y (ee k)*f z := Dq g1 (by simpa [g] using (line b1 y (ee k)).mul_const (f z))
      have d' (j k) : D g (i.succAbove j) k (ins i y z)=b y*D f j k z := Dq g1 (by
        --> j : Fin 10;  k : Fin 3
        --> ⊢ HasDerivAt (fun t => g (ins i y z + t • Pi.single (i.succAbove j) (ee k))) (b y * D f j k z) 0
        refine ((line h1 z _).const_mul (b y)).congr_of_eventuallyEq (.of_forall fun t=>?_)
        --> t : ℝ  ⊢ … t = (fun y_1 => b y * f (z + y_1 • Pi.single j (ee k))) t
        dsimp only [g];congr 2
        --> ⊢ (ins i y z + t • Pi.single (i.succAbove j) (ee k)) i = y
        · simp
        --> ⊢ (fun j_1 => (ins i y z + t • Pi.single (i.succAbove j) (ee k)) (i.succAbove j_1)) = z + t • Pi.single j (ee k)
        · funext l;/-> l : Fin 10  ⊢ (ins i y z + t • Pi.single (i.succAbove j) (ee k)) (i.succAbove l) = (z + t • Pi.single j (ee k)) l -/ simp [Pi.single_apply])
      have v : ((∑ j,1/‖y-z j‖)-U nuclei y)*(b y*f z)^2 ≤ 10*ε*(b y*f z)^2 := by
        by_cases u:b y=0
        --> u : b y = 0
        · simp [u]
        --> u : ¬b y = 0
        by_cases v:f z=0
        --> v : f z = 0
        · simp [v]
        --> v : ¬f z = 0
        have a : 0 ≤ U nuclei y := by simp [U,nuclei];/-> ⊢ 0 ≤ 5 / ‖y - !₂[-0.135, -1.175, 0]‖ + (4 / ‖y - !₂[0.226, 2.221, 0]‖ + (‖y - !₂[-0.541, 87e-3, -1.955]‖⁻¹ + (‖y - !₂[-0.541, 87e-3, 1.955]‖⁻¹ + ‖y - !₂[0.852, -3.178, 0]‖⁻¹))) -/ positivity
        have : (∑ j,1/‖y-z j‖) ≤ ∑ j:Fin 10,ε := Finset.sum_le_sum fun j _=>by
          --> j : Fin 10;  x✝ : j ∈ Finset.univ  ⊢ 1 / ‖y - z j‖ ≤ ε
          have : 1/ε ≤ ‖y-z j‖ := by linarith [br y (subset_tsupport _ u),hR z (subset_tsupport _ v),norm_le_pi_norm z j,norm_sub_norm_le y (z j)]
          simpa using one_div_le_one_div_of_le e1 this
        gcongr;simp at this ⊢;/-> this : ∑ x, ‖y - z x‖⁻¹ ≤ 10 * ε  ⊢ ∑ x, ‖y - z x‖⁻¹ ≤ 10 * ε + U nuclei y -/ linarith
      have w : g (ins i y z)=b y*f z := by simp [g]
      rw [q,Fin.sum_univ_succAbove _ i]
      --> ⊢ T g i (ins i y z) + ∑ i_1, T g (i.succAbove i_1) (ins i y z) + V e (ins i y z) * g (ins i y z) ^ 2 ≤ …
      simp only [q,T,tb,d,d',Vi,w,mul_pow,←Finset.mul_sum,←Finset.sum_mul,←Finset.sum_div];/-> ⊢ (∑ i, (fderiv ℝ b y) (ee i) ^ 2) * f z ^ 2 / 2 + (b y ^ 2 * ∑ i, ∑ i_1, D f i i_1 z ^ 2) / 2 + (V e z + ∑ j, 1 / ‖y - z j‖ - U nuclei y) * (b y ^ 2 * f z ^ 2) ≤ b y ^ 2 * ((∑ i, ∑ k, D f i k z ^ 2) / 2 + V e z * f z ^ 2 + 10 * ε * f z ^ 2) + (∑ k, (fderiv ℝ b y) (ee k) ^ 2) / 2 * f z ^ 2 -/ linarith
    have j1 : Integrable fun x=>f x^2 := by intg c
    have j2 : Integrable fun y=>b y^2 := Continuous.integrable_of_hasCompactSupport (by fun_prop) (bc.comp_left (g:=fun t:ℝ=>t^2) (by simp))
    have := b1.continuous_fderiv (by simp)
    --> this : Continuous (fderiv ℝ b)
    have j3 : Integrable (tb b) := Continuous.integrable_of_hasCompactSupport (by unfold tb;fun_prop) (HasCompactSupport.intro bc fun y h=>by simp [tb,fderiv_of_notMem_tsupport ℝ h])
    have j4 := j2.mul_prod (I.fun_add (j1.const_mul (10*ε)))
    --> j4 : Integrable (fun z => b z.1 ^ 2 * (q (V e) f z.2 + 10 * ε * f z.2 ^ 2)) (volume.prod volume)
    have m := integral_mono ((ii i _).2 (iq g1 gc e)) (j4.fun_add (j3.mul_prod j1)) fun p=>pt p.1 p.2
    --> m : ∫ (x : Space × X 10), q (V e) g (ins i x.1 x.2) ∂volume.prod volume ≤ ∫ (x : Space × X 10), b x.1 ^ 2 * (q (V e) f x.2 + 10 * ε * f x.2 ^ 2) + tb b x.1 * f x.2 ^ 2 ∂volume.prod volume
    rw [ie,integral_add j4 (j3.mul_prod j1),integral_prod_mul (tb b) (fun z=>f z^2),integral_prod_mul (fun y=>b y^2) (fun z=>q (V e) f z+10*ε*f z^2),integral_add I (j1.const_mul _),integral_const_mul] at m
    --> m : ∫ (x : X 11), q (V e) g x ≤ (∫ (x : Space), b x ^ 2 ∂volume) * ((∫ (a : X 10), q (V e) f a) + 10 * ε * ∫ (a : X 10), f a ^ 2) + (∫ (x : Space), tb b x ∂volume) * ∫ (y : X 10), f y ^ 2 ∂volume
    have n : 0 ≤ ∫ x,f x^2 := by positivity
    apply nonneg_of_mul_nonneg_right _ bp
    --> ⊢ 0 ≤ (∫ (y : Space), b y ^ 2) * ((∫ (x : X 10), q (V e) f x) + 11 * ε * ∫ (x : X 10), f x ^ 2)
    nlinarith [mul_le_mul_of_nonneg_right bt n]
  by_contra! n
  --> n : ∫ (x : X 10), q (V e) f x < 0  ⊢ False
  have : ∀ᶠ ε:ℝ in 𝓝 0,(∫ x,q (V e) f x)+11*ε*(∫ x,f x^2)<0 := ContinuousAt.eventually_lt (by fun_prop) (by fun_prop) (by simpa using n)
  obtain ⟨t,a,b⟩ := this.exists_gt
  --> t : ℝ;  a : 0 < t;  b : (∫ (x : X 10), q (V e) f x) + 11 * t * ∫ (x : X 10), f x ^ 2 < 0
  exact (key t a).not_gt b
lemma slice {e} (P:Pos e) {f:X 11 → ℝ} (h:ContDiff ℝ oo f) (c:HasCompactSupport f) (p:Pauli 6 f) (i) (w:Space → ℝ) (wc:Continuous w) (w0:∀ y,0 ≤ w y) :
    ∫ x,w (x i)*(T f i x-U nuclei (x i)*f x^2)  ≤  ∫ x,w (x i)*q (V e) f x := by
  have h1 := h.of_le o1
  --> h1 : ContDiff ℝ 1 f
  have a := (iT h1 c i).sub' (iU h1 c nuclei i)
  --> a : Integrable (fun a => T f i a - U nuclei (a i) * f a ^ 2) volume
  have b := iq h1 c e
  --> b : Integrable (q (V e) f) volume
  let r (x) := q (V e) f x-(T f i x-U nuclei (x i)*f x^2)-∑ j,f x^2/‖x i-x (i.succAbove j)‖^1
  have ir : Integrable r := (b.sub a).sub (integrable_finset_sum _ fun j _=>sing i (fun z=>z j) (by fun_prop) 1 (by simp) (by fun_prop) (by csp c))
  have W : Continuous fun x:X 11=>w (x i) := by fun_prop
  have a' := imul a (by csp c) W
  --> a' : Integrable (fun x => w (x i) * (T f i x - U nuclei (x i) * f x ^ 2)) volume
  have b' := imul b (by csp c) W
  --> b' : Integrable (fun x => w (x i) * q (V e) f x) volume
  have r' := imul ir (by unfold r;csp c) W
  --> r' : Integrable (fun x => w (x i) * r x) volume
  rw [←sub_nonneg,←integral_sub b' a']
  --> ⊢ 0 ≤ ∫ (a : X 11), w (a i) * q (V e) f a - w (a i) * (T f i a - U nuclei (a i) * f a ^ 2)
  refine le_trans ?_ (integral_mono r' (b'.sub' a') fun x=>?_)
  swap
  --> x : X 11  ⊢ w (x i) * r x ≤ w (x i) * q (V e) f x - w (x i) * (T f i x - U nuclei (x i) * f x ^ 2)
  · dsimp only;rw [←mul_sub];/-> ⊢ w (x i) * r x ≤ w (x i) * (q (V e) f x - (T f i x - U nuclei (x i) * f x ^ 2)) -/ exact mul_le_mul_of_nonneg_left (sub_le_self _ (by positivity)) (w0 _)
  --> ⊢ 0 ≤ ∫ (x : X 11), w (x i) * r x
  rw [←ie i,integral_prod _ ((ii i _).2 r')]
  --> ⊢ 0 ≤ ∫ (x : Space) (y : X 10), w (ins i (x, y).1 (x, y).2 i) * r (ins i (x, y).1 (x, y).2)
  apply integral_nonneg_of_ae
  --> ⊢ 0 ≤ᵐ[volume] fun x => ∫ (y : X 10), w (ins i (x, y).1 (x, y).2 i) * r (ins i (x, y).1 (x, y).2)
  filter_upwards [((ii i _).2 ir).prod_right_ae] with y hy
  --> y : Space;  hy : Integrable (fun y_1 => r (ins i y y_1)) volume
  --> ⊢ 0 y ≤ ∫ (y_1 : X 10), w (ins i y y_1 i) * r (ins i y y_1)
  let g (z) := f (ins i y z)
  have gs : ContDiff ℝ oo g := h.comp (contDiff_pi.2 (by
    --> ⊢ ∀ (i_1 : Fin 11), ContDiff ℝ oo fun x => ins i y x i_1
    rw [Fin.forall_iff_succAbove i];simp only [ins,Fin.insertNth_apply_same,Fin.insertNth_apply_succAbove];/-> ⊢ (ContDiff ℝ oo fun x => y) ∧ ∀ (i : Fin 10), ContDiff ℝ oo fun x => x i -/ exact ⟨by fun_prop,fun j=>by fun_prop⟩))
  have d (j k z) : D g j k z=D f (i.succAbove j) k (ins i y z) := Dq (gs.of_le o1) (by
    --> j : Fin 10;  k : Fin 3;  z : X 10
    --> ⊢ HasDerivAt (fun t => g (z + t • Pi.single j (ee k))) (D f (i.succAbove j) k (ins i y z)) 0
    refine (line h1 _ _).congr_of_eventuallyEq (.of_forall fun t=>congrArg f ?_)
    --> t : ℝ  ⊢ ins i y (z + t • Pi.single j (ee k)) = ins i y z + t • Pi.single (i.succAbove j) (ee k)
    rw [funext_iff,Fin.forall_iff_succAbove i];/-> ⊢ ins i y (z + t • Pi.single j (ee k)) i = (ins i y z + …) i ∧ ∀ (i_1 : Fin 10), ins i y (z + t • Pi.single j (ee k)) (i.succAbove i_1) = (ins i y z + t • Pi.single (i.succAbove j) (ee k)) (i.succAbove i_1) -/ simp [Pi.single_apply])
  have E (z) : r (ins i y z)=q (V e) g z := by
    simp only [r,q,Fin.sum_univ_succAbove _ i,T,d,Vi]
    --> ⊢ (∑ k, D f i k (ins i y z) ^ 2) / 2 + ∑ i_1, (∑ k, D f (i.succAbove i_1) k (ins i y z) ^ 2) / 2 + (V e z + ∑ j, 1 / ‖y - z j‖ - U nuclei y) * f (ins i y z) ^ 2 - ((∑ k, D f i k (ins i y z) ^ 2) / 2 - U nuclei (ins i y z i) * f (ins i y z) ^ 2) - ∑ j, f (ins i y z) ^ 2 / ‖ins i y z i - ins i y z (i.succAbove j)‖ ^ 1 = ∑ i_1, (∑ k, D f (i.succAbove i_1) k (ins i y z) ^ 2) / 2 + V e z * g z ^ 2
    simp [g,div_eq_mul_inv,←Finset.mul_sum];/-> ⊢ (∑ k, D f i k (ins i y z) ^ 2) * 2⁻¹ + ∑ x, (∑ k, D f (i.succAbove x) k (ins i y z) ^ 2) * 2⁻¹ + (V e z + ∑ x, ‖y - z x‖⁻¹ - U nuclei y) * f (ins i y z) ^ 2 - ((∑ k, D f i k (ins i y z) ^ 2) * 2⁻¹ - U nuclei y * f (ins i y z) ^ 2) - f (ins i y z) ^ 2 * ∑ x, ‖y - z x‖⁻¹ = ∑ x, (∑ k, D f (i.succAbove x) k (ins i y z) ^ 2) * 2⁻¹ + V e z * f (ins i y z) ^ 2 -/ ring
  simp only [E] at hy ⊢
  --> hy : Integrable (fun y => q (V e) g y) volume
  --> ⊢ 0 y ≤ ∫ (y_1 : X 10), w (ins i y y_1 i) * q (V e) g y_1
  simp only [ins,Fin.insertNth_apply_same,integral_const_mul]
  --> ⊢ 0 y ≤ w y * ∫ (a : X 10), q (V e) g a
  refine mul_nonneg (w0 y) (rem P gs ?_ i ?_ hy)
  --> ⊢ HasCompactSupport g
  · exact HasCompactSupport.intro (c.isCompact.image (f:=fun (x:X 11) j=>x (i.succAbove j)) (by fun_prop)) fun z hz=>(van (f:=f) fun m=>hz ⟨_,m,by simp⟩).1
  --> ⊢ PP i fun x => g fun j => x (i.succAbove j)
  · intro a b u v n s x
    --> a b : Fin 11;  u : a ≠ i;  v : b ≠ i;  n : a ≠ b;  s : ↑a < 6 ↔ ↑b < 6;  x : Fin 11 → Space
    --> ⊢ (fun x => g fun j => x (i.succAbove j)) (x ∘ ⇑(Equiv.swap a b)) = -(fun x => g fun j => x (i.succAbove j)) x
    have k (x:X 11) : ins i y (fun j=>x (i.succAbove j))=Function.update x i y := Fin.insertNth_removeNth i y x
    simp only [g,k];rw [←p a b n s];congr 1;funext j
    --> j : Fin 11
    --> ⊢ Function.update (x ∘ ⇑(Equiv.swap a b)) i y j = (Function.update x i y ∘ ⇑(Equiv.swap a b)) j
    simp only [Function.comp,Function.update_apply];clear * - u v;/-> ⊢ (if j = i then y else x ((Equiv.swap a b) j)) = if (Equiv.swap a b) j = i then y else x ((Equiv.swap a b) j) -/ grind
def Y (a:Space) (f:X 11 → ℝ) (i) (x:X 11) := ∑ k,(x i-a) k*D f i k x
lemma ns (y:Space) : ‖y‖^2=∑ k,y k^2 := by simp [EuclideanSpace.norm_sq_eq]
lemma rad {w:ℝ → ℝ} {d} (a:Space) (x:X 11) (i k) (h:HasDerivAt w d (‖x i-a‖^2)) : HasDerivAt (fun t:ℝ=>w (‖(x+t•(Pi.single i (ee k):X 11)) i-a‖^2)) (2*d*(x i-a) k) 0 := by
  have := h.comp_of_eq (0:ℝ) ((((hasDerivAt_id' (0:ℝ)).smul_const (ee k)).const_add (x i)).sub_const a).norm_sq (by simp)
  --> this : HasDerivAt (w ∘ fun x_1 => ‖x i + x_1 • ee k - a‖ ^ 2) (d * (2 * inner ℝ (x i + 0 • ee k - a) (1 • ee k))) 0
  simp only [Pi.add_apply,Pi.smul_apply,Pi.single_eq_same]
  --> ⊢ HasDerivAt (fun t => w (‖x i + t • ee k - a‖ ^ 2)) (2 * d * (x i - a).ofLp k) 0
  refine this.congr_deriv ?_
  --> ⊢ d * (2 * inner ℝ (x i + 0 • ee k - a) (1 • ee k)) = 2 * d * (x i - a).ofLp k
  simp [ee,EuclideanSpace.inner_single_right];/-> ⊢ d * (2 * ((x i).ofLp k - a.ofLp k)) = 2 * d * ((x i).ofLp k - a.ofLp k) -/ ring
lemma dv {f:X 11 → ℝ} (h:ContDiff ℝ 1 f) (c:HasCompactSupport f) (a:Space) (i) (u v:ℝ → ℝ) (hu:ContDiff ℝ 1 fun x:X 11=>u (‖x i-a‖^2)) (d:∀ s,0 ≤ s → HasDerivAt u (v s) s) :
    ∫ x,((3*u (‖x i-a‖^2)+2*‖x i-a‖^2*v (‖x i-a‖^2))*f x^2+2*u (‖x i-a‖^2)*f x*Y a f i x)=0 := by
  let g (k:Fin 3) (x:X 11) := u (‖x i-a‖^2)*((x i-a) k*f x^2)
  have gs (k) : ContDiff ℝ 1 (g k) := hu.mul (by fun_prop)
  have gc (k) : HasCompactSupport (g k) := by unfold g;/-> ⊢ HasCompactSupport fun x => u (‖x i - a‖ ^ 2) * ((x i - a).ofLp k * f x ^ 2) -/ csp c
  have I (k) : Integrable (D (g k) i k) := (Dc (gs k) i k).integrable_of_hasCompactSupport (by csp (gc k))
  have z (k) : ∫ x,D (g k) i k x=0 := by
    have := integral_mul_fderiv_eq_neg_fderiv_mul_of_integrable (μ:=volume) (f:=fun _=>(1:ℝ)) (g:=g k) (v:=Pi.single i (ee k)) (by simp) ((I k).const_mul 1) (((gs k).continuous.integrable_of_hasCompactSupport (gc k)).const_mul 1) (by simp) (fun x _=>(gs k).differentiable (by simp) x)
    --> this : ∫ (x : X 11), 1 * (fderiv ℝ (g k) x) (Pi.single i (ee k)) = -∫ (x : X 11), (fderiv ℝ (fun x => 1) x) (Pi.single i (ee k)) * g k x
    simpa [D] using this
  have E (k x) : D (g k) i k x=2*v (‖x i-a‖^2)*(x i-a) k^2*f x^2+u (‖x i-a‖^2)*(f x^2+2*(x i-a) k*f x*D f i k x) := by
    have l : HasDerivAt (fun t:ℝ=>((x+t•(Pi.single i (ee k):X 11)) i-a) k) 1 0 := by simpa [ee] using (hasDerivAt_id' (0:ℝ)).const_add (x i k)
    refine Dq (gs k) (((rad a x i k (d _ (sq_nonneg _))).mul (l.mul ((line h x (Pi.single i (ee k))).pow 2))).congr_deriv ?_)
    --> ⊢ 2 * v (‖x i - a‖ ^ 2) * (x i - a).ofLp k * ((fun t => ((x + t • Pi.single i (ee k)) i - a).ofLp k) * (fun t => f (x + t • Pi.single i (ee k))) ^ 2) 0 + u (‖(x + 0 • Pi.single i (ee k)) i - a‖ ^ 2) * (1 * ((fun t => f (x + t • Pi.single i (ee k))) ^ 2) 0 + ((x + 0 • Pi.single i (ee k)) i - a).ofLp k * (↑2 * f (x + 0 • Pi.single i (ee k)) ^ (2 - 1) * (fderiv ℝ f x) (Pi.single i (ee k)))) = …
    simp [D];/-> ⊢ 2 * v (‖x i - a‖ ^ 2) * ((x i).ofLp k - a.ofLp k) * (((x i).ofLp k - a.ofLp k) * f x ^ 2) + u (‖x i - a‖ ^ 2) * (f x ^ 2 + ((x i).ofLp k - a.ofLp k) * (2 * f x * (fderiv ℝ f x) (Pi.single i (ee k)))) = 2 * v (‖x i - a‖ ^ 2) * ((x i).ofLp k - a.ofLp k) ^ 2 * f x ^ 2 + u (‖x i - a‖ ^ 2) * (f x ^ 2 + 2 * ((x i).ofLp k - a.ofLp k) * f x * (fderiv ℝ f x) (Pi.single i (ee k))) -/ ring
  have Z := integral_finset_sum Finset.univ fun k _=>I k
  --> Z : ∫ (a : X 11), ∑ i_1, D (g i_1) i i_1 a = ∑ i_1, ∫ (a : X 11), D (g i_1) i i_1 a
  simp only [z,Finset.sum_const_zero] at Z
  --> Z : ∫ (a : X 11), ∑ i_1, D (g i_1) i i_1 a = 0
  refine Eq.trans ?_ Z
  --> ⊢ … = ∫ (a : X 11), ∑ i_1, D (g i_1) i i_1 a
  congr 1;funext x;simp only [E,Y]
  --> x : X 11
  --> ⊢ … + 2 * u (‖x i - a‖ ^ 2) * f x * ∑ x_1, (x i - a).ofLp x_1 * D f i x_1 x = ∑ x_1, (2 * v (‖x i - a‖ ^ 2) * (x i - a).ofLp x_1 ^ 2 * f x ^ 2 + u (‖x i - a‖ ^ 2) * (f x ^ 2 + 2 * (x i - a).ofLp x_1 * f x * D f i x_1 x))
  generalize u _=A;generalize v _=B
  --> A B : ℝ
  --> ⊢ (3 * A + 2 * ‖x i - a‖ ^ 2 * B) * f x ^ 2 + 2 * A * f x * … = ∑ x_1, (2 * B * (x i - a).ofLp x_1 ^ 2 * f x ^ 2 + A * …)
  simp only [ns,Fin.sum_univ_three];ring
def Z (a:Space) (u:ℝ → ℝ) (f:X 11 → ℝ) (i) (x:X 11) := ((u (‖x i-a‖^2)+2*‖x i-a‖^2*deriv u (‖x i-a‖^2))*f x^2+2*u (‖x i-a‖^2)*f x*Y a f i x)/‖x i-a‖^2
lemma aen (i:Fin 11) (a:Space) : ∀ᵐ x:X 11,0<‖x i-a‖ := by
  filter_upwards [Measure.ae_eval_ne (fun _:Fin 11=>(volume:Measure Space)) i a] with x h
  --> x : X 11;  h : x i ≠ a
  exact norm_pos_iff.2 (sub_ne_zero.2 h)
lemma zz {f:X 11 → ℝ} (h:ContDiff ℝ 1 f) (c:HasCompactSupport f) (a i) {u} (hu:ContDiff ℝ 1 u) : Integrable (Z a u f i) ∧ ∫ x,Z a u f i x=0 := by
  have := hu.continuous_deriv le_rfl
  --> this : Continuous (deriv u)
  have I : Integrable (Z a u f i) := sg i a (by unfold Y;fun_prop) (by csp c)
  let j (x:X 11) := 2*u (‖x i-a‖^2)*f x^2/‖x i-a‖^2
  have J : Integrable j := sg i a (by fun_prop) (by csp c)
  let r (t:ℝ) (x:X 11) := ‖x i-a‖^2/(‖x i-a‖^2+t)
  have L : Tendsto (fun t=>∫ x,r t x*(Z a u f i x+(1-r t x)*j x)) (𝓝[>] 0) (𝓝 (∫ x,Z a u f i x)) := by
    refine tendsto_integral_filter_of_dominated_convergence _ (.of_forall fun t=>?_) ?_ (I.norm.fun_add J.norm) ?_
    --> t : ℝ  ⊢ AEStronglyMeasurable (fun x => r t x * (Z a u f i x + (1 - r t x) * j x)) volume
    · have m : AEStronglyMeasurable (r t) volume := Measurable.aestronglyMeasurable (by fun_prop)
      exact m.mul (I.1.add ((aestronglyMeasurable_const.sub m).mul J.1))
    --> ⊢ ∀ᶠ (n : ℝ) in 𝓝[>] 0, ∀ᵐ (a_1 : X 11), ‖r n a_1 * (Z a u f i a_1 + (1 - r n a_1) * j a_1)‖ ≤ ‖Z a u f i a_1‖ + ‖j a_1‖
    · filter_upwards [self_mem_nhdsWithin] with t (ht:0<t)
      --> t : ℝ;  ht : 0 < t
      --> ⊢ ∀ᵐ (a_1 : X 11), ‖r t a_1 * (Z a u f i a_1 + (1 - r t a_1) * j a_1)‖ ≤ ‖Z a u f i a_1‖ + ‖j a_1‖
      refine .of_forall fun x=>?_
      --> x : X 11  ⊢ ‖r t x * (Z a u f i x + (1 - r t x) * j x)‖ ≤ ‖Z a u f i x‖ + ‖j x‖
      have r0 : 0 ≤ r t x := by positivity
      have r1 : r t x ≤ 1 := div_le_one_of_le₀ (by linarith) (by positivity)
      have A : ‖r t x‖ ≤ 1 := abs_le.2 ⟨by linarith,r1⟩
      have B : ‖1-r t x‖ ≤ 1 := abs_le.2 ⟨by linarith,by linarith⟩
      grw [norm_mul,A,norm_add_le,norm_mul,B];/-> ⊢ 1 * (‖Z a u f i x‖ + 1 * ‖j x‖) ≤ ‖Z a u f i x‖ + ‖j x‖ -/ simp
    --> ⊢ ∀ᵐ (a_1 : X 11), Tendsto (fun n => r n a_1 * (Z a u f i a_1 + (1 - r n a_1) * j a_1)) (𝓝[>] 0) (𝓝 (Z a u f i a_1))
    · filter_upwards [aen i a] with x hx
      --> x : X 11;  hx : 0 < ‖x i - a‖
      --> ⊢ Tendsto (fun n => r n x * (Z a u f i x + (1 - r n x) * j x)) (𝓝[>] 0) (𝓝 (Z a u f i x))
      have : ContinuousAt (fun t=>r t x*(Z a u f i x+(1-r t x)*j x)) 0 := by unfold r;/-> ⊢ ContinuousAt (fun t => ‖x i - a‖ ^ 2 / (‖x i - a‖ ^ 2 + t) * (Z a u f i x + (1 - ‖x i - a‖ ^ 2 / (‖x i - a‖ ^ 2 + t)) * j x)) 0 -/ fun_prop (disch:=positivity)
      simpa [r,hx.ne'] using this.tendsto.mono_left (nhdsWithin_le_nhds (s:=Set.Ioi 0))
  refine ⟨I,tendsto_nhds_unique L (tendsto_const_nhds.congr' ?_)⟩
  --> ⊢ (fun x => 0) =ᶠ[𝓝[>] 0] fun t => ∫ (x : X 11), r t x * (Z a u f i x + (1 - r t x) * j x)
  filter_upwards [self_mem_nhdsWithin] with t (ht:0<t)
  --> t : ℝ;  ht : 0 < t  ⊢ 0 = ∫ (x : X 11), r t x * (Z a u f i x + (1 - r t x) * j x)
  refine (dv h c a i (fun s=>u s/(s+t)) (fun s=>(deriv u s*(s+t)-u s*1)/(s+t)^2) ?_ fun s hs=>(hu.differentiable (by simp) s).hasDerivAt.div ((hasDerivAt_id' s).add_const t) (by positivity)).symm.trans (integral_congr_ae ?_)
  --> ⊢ ContDiff ℝ 1 fun x => u (‖x i - a‖ ^ 2) / (‖x i - a‖ ^ 2 + t)
  · have n : ContDiff ℝ 1 fun x:X 11=>‖x i-a‖^2 := ContDiff.norm_sq ℝ (by fun_prop)
    exact (hu.comp n).div (n.add contDiff_const) fun x=>by positivity
  --> ⊢ (fun x => (3 * (u (‖x i - a‖ ^ 2) / (‖x i - a‖ ^ 2 + t)) + 2 * ‖x i - a‖ ^ 2 * ((deriv u (‖x i - a‖ ^ 2) * (‖x i - a‖ ^ 2 + t) - u (‖x i - a‖ ^ 2) * 1) / (‖x i - a‖ ^ 2 + t) ^ 2)) * f x ^ 2 + 2 * (u (‖x i - a‖ ^ 2) / (‖x i - a‖ ^ 2 + t)) * f x * Y a f i x) =ᵐ[volume] fun x => …
  filter_upwards [aen i a] with x hx
  --> x : X 11;  hx : 0 < ‖x i - a‖
  --> ⊢ (3 * (u (‖x i - a‖ ^ 2) / (‖x i - a‖ ^ 2 + t)) + 2 * ‖x i - a‖ ^ 2 * ((deriv u (‖x i - a‖ ^ 2) * (‖x i - a‖ ^ 2 + t) - u (‖x i - a‖ ^ 2) * 1) / (‖x i - a‖ ^ 2 + t) ^ 2)) * f x ^ 2 + 2 * (u (‖x i - a‖ ^ 2) / (‖x i - a‖ ^ 2 + t)) * f x * Y a f i x = r t x * (Z a u f i x + (1 - r t x) * j x)
  simp only [r,j,Z];field_simp;/-> ⊢ f x * ((3 * u (‖x i - a‖ ^ 2) * (‖x i - a‖ ^ 2 + t) + ‖x i - a‖ ^ 2 * 2 * ((‖x i - a‖ ^ 2 + t) * deriv u (‖x i - a‖ ^ 2) - u (‖x i - a‖ ^ 2))) * f x + u (‖x i - a‖ ^ 2) * (‖x i - a‖ ^ 2 + t) * 2 * Y a f i x) = f x * ((‖x i - a‖ ^ 2 + t) * (f x * (u (‖x i - a‖ ^ 2) + ‖x i - a‖ ^ 2 * 2 * deriv u (‖x i - a‖ ^ 2)) + u (‖x i - a‖ ^ 2) * 2 * Y a f i x) + u (‖x i - a‖ ^ 2) * 2 * f x * (‖x i - a‖ ^ 2 + t - ‖x i - a‖ ^ 2)) -/ ring
lemma sqr (a f i x) (b d:ℝ) : 0 ≤ 2*b^2*T f i x+2*b*d*Y a f i x+d^2*‖x i-a‖^2 := by
  have : 0 ≤ ∑ k,(b*D f i k x+d*(x i-a) k)^2 := by positivity
  simp only [T,Y,ns,Fin.sum_univ_three] at *;/-> this : 0 ≤ (b * D f i 0 x + d * (x i - a).ofLp 0) ^ 2 + (b * D f i 1 x + d * (x i - a).ofLp 1) ^ 2 + (b * D f i 2 x + d * (x i - a).ofLp 2) ^ 2  ⊢ 0 ≤ 2 * b ^ 2 * ((D f i 0 x ^ 2 + D f i 1 x ^ 2 + D f i 2 x ^ 2) / 2) + 2 * b * d * ((x i - a).ofLp 0 * D f i 0 x + (x i - a).ofLp 1 * D f i 1 x + (x i - a).ofLp 2 * D f i 2 x) + d ^ 2 * ((x i - a).ofLp 0 ^ 2 + (x i - a).ofLp 1 ^ 2 + (x i - a).ofLp 2 ^ 2) -/ linarith
lemma hardy {f:X 11 → ℝ} (h:ContDiff ℝ 1 f) (c:HasCompactSupport f) (a i) : ∫ x,f x^2/‖x i-a‖^2 ≤ 8*∫ x,T f i x := by
  obtain ⟨I,z⟩ := zz h c a i (u:=fun _=>2) contDiff_const
  --> I : Integrable (Z a (fun x => 2) f i) volume;  z : ∫ (x : X 11), Z a (fun x => 2) f i x = 0
  have J := (iT h c i).const_mul 8
  --> J : Integrable (fun x => 8 * T f i x) volume
  have := integral_mono_ae (sg i a (h:=fun x=>f x^2) (by fun_prop) (by csp c)) (J.fun_add I) (by
    --> ⊢ (fun x => f x ^ 2 / ‖x i - a‖ ^ 2) ≤ᵐ[volume] fun i_1 => 8 * T f i i_1 + Z a (fun x => 2) f i i_1
    filter_upwards [aen i a] with x hx
    --> x : X 11;  hx : 0 < ‖x i - a‖  ⊢ f x ^ 2 / ‖x i - a‖ ^ 2 ≤ 8 * T f i x + Z a (fun x => 2) f i x
    simp only [Z,deriv_const];field_simp;/-> ⊢ f x ^ 2 ≤ ‖x i - a‖ ^ 2 * 8 * T f i x + f x * 2 * (f x * (1 + ‖x i - a‖ ^ 2 * 0) + 2 * Y a f i x) -/ linarith [sqr a f i x (2*‖x i-a‖^2) (f x),show 0 ≤ 8*‖x i-a‖^2*T f i x+4*f x*Y a f i x+f x^2 from nonneg_of_mul_nonneg_right (by linarith [sqr a f i x (2*‖x i-a‖^2) (f x)]) (pow_pos hx 2)])
  --> this : ∫ (x : X 11), f x ^ 2 / ‖x i - a‖ ^ 2 ≤ ∫ (x : X 11), 8 * T f i x + Z a (fun x => 2) f i x
  rwa [integral_add J I,z,add_zero,integral_const_mul] at this
abbrev MM := molecule 11 6 nuclei
lemma ub (l) : ∀ t:ℝ,0<t → ∃ K,∀ f,MM.IsState f → ∀ i,∫ x,U l (x i)*f x^2 ≤ t*(∫ x,T f i x)+K := by
  induction l with
  --> ⊢ ∀ (t : ℝ), 0 < t → ∃ K, ∀ (f : (Fin 11 → Space) → ℝ), MM.IsState f → ∀ (i : Fin 11), ∫ (x : Fin 11 → Space), U [] (x i) * f x ^ 2 ≤ (t * ∫ (x : X 11), T f i x) + K
  | nil => exact fun t ht=>⟨0,fun f _ i=>by simp only [U,T,List.map_nil,List.sum_nil,zero_mul,integral_zero];/-> t : ℝ;  ht : 0 < t;  f : (Fin 11 → Space) → ℝ;  x✝ : MM.IsState f;  i : Fin 11  ⊢ 0 ≤ (t * ∫ (x : X 11), (∑ k, D f i k x ^ 2) / 2) + 0 -/ positivity⟩
  | cons a l ih =>
    --> a : ℝ × Space
    --> ih : ∀ (t : ℝ), 0 < t → ∃ K, ∀ (f : (Fin 11 → Space) → ℝ), MM.IsState f → ∀ (i : Fin 11), ∫ (x : Fin 11 → Space), U l (x i) * f x ^ 2 ≤ (t * ∫ (x : X 11), T f i x) + K
    --> ⊢ ∀ (t : ℝ), 0 < t → ∃ K, ∀ (f : (Fin 11 → Space) → ℝ), MM.IsState f → ∀ (i : Fin 11), ∫ (x : Fin 11 → Space), U (a :: l) (x i) * f x ^ 2 ≤ (t * ∫ (x : X 11), T f i x) + K
    intro t ht
    --> t : ℝ;  ht : 0 < t
    obtain ⟨K,H⟩ := ih (t/2) (by positivity)
    --> K : ℝ
    --> H : ∀ (f : (Fin 11 → Space) → ℝ), MM.IsState f → ∀ (i : Fin 11), ∫ (x : Fin 11 → Space), U l (x i) * f x ^ 2 ≤ (t / 2 * ∫ (x : X 11), T f i x) + K
    refine ⟨K+4*a.1^2/t,fun f s i=>?_⟩
    --> f : (Fin 11 → Space) → ℝ;  s : MM.IsState f;  i : Fin 11
    --> ⊢ ∫ (x : Fin 11 → Space), U (a :: l) (x i) * f x ^ 2 ≤ (t * ∫ (x : X 11), T f i x) + (K + 4 * a.1 ^ 2 / t)
    have h := s.1.of_le o1
    --> h : ContDiff ℝ 1 f
    have c := s.2.1
    --> c : HasCompactSupport f
    have A := (sg i a.2 (h:=fun x=>f x^2) (by fun_prop) (by csp c)).const_mul (t/16)
    --> A : Integrable (fun x => t / 16 * (f x ^ 2 / ‖x i - a.2‖ ^ 2)) volume
    have B := (i2 h c).const_mul (4*a.1^2/t)
    --> B : Integrable (fun x => 4 * a.1 ^ 2 / t * f x ^ 2) volume
    have k (r:ℝ) : a.1*r ≤ t/16*r^2+4*a.1^2/t := by field_simp;/-> ⊢ a.1 * r * t * 16 ≤ r ^ 2 * t ^ 2 + a.1 ^ 2 * 16 * 4 -/ nlinarith [sq_nonneg (t*r-8*a.1)]
    have m := integral_mono (iU h c (a::l) i) ((A.fun_add B).fun_add (iU h c l i)) fun x=>by
      --> x : X 11
      --> ⊢ U (a :: l) (x i) * f x ^ 2 ≤ t / 16 * (f x ^ 2 / ‖x i - a.2‖ ^ 2) + 4 * a.1 ^ 2 / t * f x ^ 2 + U l (x i) * f x ^ 2
      have := mul_le_mul_of_nonneg_right (k ‖x i-a.2‖⁻¹) (sq_nonneg (f x))
      --> this : a.1 * ‖x i - a.2‖⁻¹ * f x ^ 2 ≤ (t / 16 * ‖x i - a.2‖⁻¹ ^ 2 + 4 * a.1 ^ 2 / t) * f x ^ 2
      simp only [U,List.map_cons,List.sum_cons];/-> ⊢ (a.1 / ‖x i - a.2‖ + (List.map (fun n => n.1 / ‖x i - n.2‖) l).sum) * f x ^ 2 ≤ … + (List.map (fun n => n.1 / ‖x i - n.2‖) l).sum * f x ^ 2 -/ linear_combination this
    --> m : ∫ (x : X 11), U (a :: l) (x i) * f x ^ 2 ≤ ∫ (x : X 11), t / 16 * (f x ^ 2 / ‖x i - a.2‖ ^ 2) + 4 * a.1 ^ 2 / t * f x ^ 2 + U l (x i) * f x ^ 2
    rw [integral_add (A.fun_add B) (iU h c l i),integral_add A B,integral_const_mul,integral_const_mul,s.2.2.2] at m
    --> m : … ≤ (t / 16 * ∫ (a_1 : X 11), f a_1 ^ 2 / ‖a_1 i - a.2‖ ^ 2) + 4 * a.1 ^ 2 / t * 1 + ∫ (a : X 11), U l (a i) * f a ^ 2
    nlinarith [H f s i,hardy h c a.2 i]
lemma en {f} (s:MM.IsState f) (e) : ∫ x,q (V e) f x=MM.energy f+e-nuclearRepulsion nuclei := by
  have h := s.1.of_le o1
  --> h : ContDiff ℝ 1 f
  have : MM.energy f=∫ x,(q (V e) f x+(nuclearRepulsion nuclei-e)*f x^2) := by
    unfold Particles.energy;congr 1;funext x
    --> x : Fin 11 → Space
    --> ⊢ kinetic MM.mass f x + MM.potential x * f x ^ 2 = q (V e) f x + (nuclearRepulsion nuclei - e) * f x ^ 2
    simp only [MM,molecule,kinetic,q,V,T,D,ee,mul_one,Finset.sum_div];/-> ⊢ ∑ x_1, ∑ x_2, (fderiv ℝ f x) (Pi.single x_1 (EuclideanSpace.single x_2 1)) ^ 2 / 2 + (coulomb nuclei x + nuclearRepulsion nuclei) * f x ^ 2 = ∑ i, ∑ i_1, (fderiv ℝ f x) (Pi.single i (EuclideanSpace.single i_1 1)) ^ 2 / 2 + (coulomb nuclei x + e) * f x ^ 2 + … -/ ring
  rw [this,integral_add (iq h s.2.1 e) ((i2 h s.2.1).const_mul _),integral_const_mul,s.2.2.2];/-> ⊢ ∫ (x : X 11), q (V e) f x = (∫ (a : X 11), q (V e) f a) + (nuclearRepulsion nuclei - e) * 1 + e - nuclearRepulsion nuclei -/ ring
lemma bdd : BddBelow (MM.energy '' {f|MM.IsState f}) := …  -- left out, as it's proved elsewhere
def e0 := nuclearRepulsion nuclei-MM.groundEnergy
lemma pos0 : Pos e0 := by
  intro f h c p
  --> f : X 11 → ℝ;  h : ContDiff ℝ oo f;  c : HasCompactSupport f;  p : Pauli 6 f
  --> ⊢ 0 ≤ ∫ (x : X 11), q (V e0) f x
  have h1 := h.of_le o1
  --> h1 : ContDiff ℝ 1 f
  by_cases z:f=fun _=>0
  --> z : f = fun x => 0
  · simp [z,q,T,D]
  --> z : ¬f = fun x => 0
  obtain ⟨x,hx⟩ := Function.ne_iff.1 z
  --> x : X 11;  hx : f x ≠ 0
  have n : 0<∫ x,f x^2 := Continuous.integral_pos_of_hasCompactSupport_nonneg_nonzero (x:=x) (by fun_prop) (by csp c) (fun y=>sq_nonneg _) (by simpa using hx)
  let t := (√(∫ x,f x^2))⁻¹
  have s : MM.IsState fun x=>t*f x := ⟨contDiff_const.mul h,by csp c,fun a b u v x=>by simp [p a b u v x],by simp only [mul_pow,integral_const_mul,t,inv_pow,Real.sq_sqrt n.le,inv_mul_cancel₀ n.ne']⟩
  have a : MM.groundEnergy ≤ _ := csInf_le bdd ⟨_,s,rfl⟩
  --> a : MM.groundEnergy ≤ MM.energy fun x => t * f x
  have b := (en s e0).symm.trans (perm h1 e0 1 t)
  --> b : (MM.energy fun x => t * f x) + e0 - nuclearRepulsion nuclei = t ^ 2 * ∫ (x : X 11), q (V e0) f x
  have : e0=nuclearRepulsion nuclei-MM.groundEnergy := rfl
  exact nonneg_of_mul_nonneg_right (a:=t^2) (by linarith) (by positivity)
lemma limm {f:X 11 → ℝ} (h:ContDiff ℝ 1 f) (c:HasCompactSupport f) (G:ℝ → X 11 → ℝ) (g:ContDiff ℝ 1 (Function.uncurry G)) (H:∀ t>0,0 ≤ ∫ x,q (V e0) (fun x=>G t x*f x) x) : 0 ≤ ∫ x,q (V e0) (fun x=>G 0 x*f x) x := by
  have j : ContDiff ℝ 1 fun p:ℝ×X 11=>G p.1 p.2*f p.2 := g.mul (by fun_prop)
  have d (i k) : Continuous fun p:ℝ×X 11=>D (fun x=>G p.1 x*f x) i k p.2 :=
    (Continuous.fderiv (f:=fun (p:ℝ×X 11) x=>G p.1 x*f x) (n:=1) (j.comp (f:=fun p:(ℝ×X 11)×X 11=>(p.1.1,p.2)) (by fun_prop)) continuous_snd le_rfl).clm_apply continuous_const
  have k : Continuous fun p:ℝ×X 11=>∑ i,T (fun x=>G p.1 x*f x) i p.2 := continuous_finset_sum _ fun i _=>(continuous_finset_sum _ fun k _=>(d i k).pow 2).div_const 2
  have g2 : Continuous fun p:ℝ×X 11=>G p.1 p.2^2 := g.continuous.pow 2
  have C := (isCompact_closedBall (0:ℝ) 1).prod c
  --> C : IsCompact (Metric.closedBall 0 1 ×ˢ tsupport f)
  obtain ⟨A,a⟩ := C.exists_bound_of_continuousOn k.continuousOn
  --> A : ℝ
  --> a : ∀ x ∈ Metric.closedBall 0 1 ×ˢ tsupport f, ‖∑ i, T (fun x_1 => G x.1 x_1 * f x_1) i x.2‖ ≤ A
  obtain ⟨B,b⟩ := C.exists_bound_of_continuousOn g2.continuousOn
  --> B : ℝ;  b : ∀ x ∈ Metric.closedBall 0 1 ×ˢ tsupport f, ‖G x.1 x.2 ^ 2‖ ≤ B
  have E (t x) : q (V e0) (fun x=>G t x*f x) x=(∑ i,T (fun x=>G t x*f x) i x)+G t x^2*(V e0 x*f x^2) := by unfold q;/-> ⊢ ∑ i, T (fun x => G t x * f x) i x + V e0 x * (fun x => G t x * f x) x ^ 2 = … -/ ring
  have L : ContinuousAt (fun t=>∫ x in tsupport f,q (V e0) (fun x=>G t x*f x) x) 0 := by
    apply continuousAt_of_dominated (bound:=fun x=>A+B*‖V e0 x*f x^2‖)
    --> ⊢ ∀ᶠ (x : ℝ) in 𝓝 0, AEStronglyMeasurable (q (V e0) fun x_1 => G x x_1 * f x_1) (volume.restrict (tsupport f))
    · exact .of_forall fun t=>(iq (f:=fun x=>G t x*f x) (j.comp (f:=fun x=>(t,x)) (by fun_prop)) (by csp c) e0).1.restrict
    --> ⊢ ∀ᶠ (x : ℝ) in 𝓝 0, ∀ᵐ (a : X 11) ∂volume.restrict (tsupport f), ‖q (V e0) (fun x_1 => G x x_1 * f x_1) a‖ ≤ A + B * ‖V e0 a * f a ^ 2‖
    · filter_upwards [Metric.closedBall_mem_nhds (0:ℝ) one_pos] with t ht
      --> t : ℝ;  ht : t ∈ Metric.closedBall 0 1
      --> ⊢ ∀ᵐ (a : X 11) ∂volume.restrict (tsupport f), ‖q (V e0) (fun x => G t x * f x) a‖ ≤ A + B * ‖V e0 a * f a ^ 2‖
      filter_upwards [ae_restrict_mem c.isCompact.measurableSet] with x hx
      --> x : X 11;  hx : x ∈ tsupport f  ⊢ ‖q (V e0) (fun x => G t x * f x) x‖ ≤ A + B * ‖V e0 x * f x ^ 2‖
      rw [E];/-> ⊢ ‖∑ i, T (fun x => G t x * f x) i x + G t x ^ 2 * (V e0 x * f x ^ 2)‖ ≤ A + B * ‖V e0 x * f x ^ 2‖ -/ refine norm_add_le_of_le (a (t,x) ⟨ht,hx⟩) (norm_mul_le_of_le (b (t,x) ⟨ht,hx⟩) le_rfl)
    --> ⊢ Integrable (fun x => A + B * ‖V e0 x * f x ^ 2‖) (volume.restrict (tsupport f))
    · exact Integrable.fun_add (continuousOn_const.integrableOn_compact c) ((iV h c e0).norm.const_mul B).restrict
    --> ⊢ ∀ᵐ (a : X 11) ∂volume.restrict (tsupport f), ContinuousAt (fun x => q (V e0) (fun x_1 => G x x_1 * f x_1) a) 0
    · refine .of_forall fun x=>?_
      --> x : X 11  ⊢ ContinuousAt (fun x_1 => q (V e0) (fun x => G x_1 x * f x) x) 0
      simp only [E]
      --> ⊢ ContinuousAt (fun x_1 => ∑ i, T (fun x => G x_1 x * f x) i x + G x_1 x ^ 2 * (V e0 x * f x ^ 2)) 0
      exact ((k.add (g2.mul (continuous_const (y:=V e0 x*f x^2)))).comp (f:=fun t:ℝ=>(t,x)) (by fun_prop)).continuousAt
  have F (t) : ∫ x in tsupport f,q (V e0) (fun x=>G t x*f x) x=∫ x,q (V e0) (fun x=>G t x*f x) x := setIntegral_eq_integral_of_forall_compl_eq_zero fun x hx=>by
    --> t : ℝ;  x : X 11;  hx : x ∉ tsupport f  ⊢ q (V e0) (fun x => G t x * f x) x = 0
    have := van (f:=fun x=>G t x*f x) fun m=>hx (tsupport_mul_subset_right m)
    --> this : G t x * f x = 0 ∧ ∀ (i : Fin 11) (k : Fin 3), D (fun x => G t x * f x) i k x = 0
    simp [q,T,this.2,(van hx).1]
  simp only [F] at L
  --> L : ContinuousAt (fun t => ∫ (x : X 11), q (V e0) (fun x => G t x * f x) x) 0
  by_contra! n
  --> n : ∫ (x : X 11), q (V e0) (fun x => G 0 x * f x) x < 0  ⊢ False
  obtain ⟨t,a,b⟩ := (L.eventually_lt continuousAt_const n).exists_gt
  --> t : ℝ;  a : 0 < t;  b : ∫ (x : X 11), q (V e0) (fun x => G t x * f x) x < 0
  exact (H t a).not_gt b
def ev : List ℚ → ℝ → ℝ | [],_=>0 | a::l,x=>a+x*ev l x
def ad : List ℚ → List ℚ → List ℚ | [],m=>m | a::l,[]=>a::l | a::l,b::m=>(a+b)::ad l m
def sc (a:ℚ) (l:List ℚ) := l.map (a*·)
def mu : List ℚ → List ℚ → List ℚ | [],_=>[] | a::l,m=>ad (sc a m) (0::mu l m)
def de : List ℚ → List ℚ | []=>[] | _::l=>ad l (0::de l)
def s2 : List ℚ → List ℚ | []=>[] | a::l=>a::0::s2 l
lemma ead (l m x) : ev (ad l m) x=ev l x+ev m x := by
  induction l generalizing m <;> cases m <;> simp [ad,ev, *];ring
lemma esc (a l x) : ev (sc a l) x=a*ev l x := by
  unfold sc;induction l <;> simp [ev, *];ring
lemma emu (l m x) : ev (mu l m) x=ev l x*ev m x := by induction l <;> simp [mu,ev,ead,esc, *];ring
lemma es2 (l x) : ev (s2 l) x=ev l (x^2) := by induction l <;> simp [s2,ev, *];ring
lemma ede (l x) : HasDerivAt (ev l) (ev (de l) x) x := by
  induction l with
  | nil => exact hasDerivAt_const x (0:ℝ)
  | cons a l h => exact (((hasDerivAt_id' x).mul h).const_add (a:ℝ)).congr_deriv (by simp [de,ead,ev])
@[fun_prop] lemma evs (l n) : ContDiff ℝ n (ev l) := by
  induction l with
  --> ⊢ ContDiff ℝ n (ev [])
  | nil => exact contDiff_const (c:=(0:ℝ))
  --> a : ℚ;  h : ContDiff ℝ n (ev l)  ⊢ ContDiff ℝ n (ev (a :: l))
  | cons a l h => exact contDiff_const.add (contDiff_id.mul h)
def sh (a:ℚ) : List ℚ → List ℚ | []=>[] | c::l=>let m:=sh a l;ad (sc a m) (c::m)
lemma esh (a l x) : ev (sh a l) x=ev l (a+x) := by induction l <;> simp [sh,ev,ead,esc, *];/-> tail_ih✝ : ev (sh a tail✝) x = ev tail✝ (↑a + x)  ⊢ ↑a * ev tail✝ (↑a + x) + (↑head✝ + x * ev tail✝ (↑a + x)) = ↑head✝ + (↑a + x) * ev tail✝ (↑a + x) -/ ring
def mob (a b:ℚ) : List ℚ → List ℚ×List ℚ
 | []=>([],[1])
 | c::l=>match mob a b l with | (p,d)=>let e:=ad d (0::d);(ad (sc c e) (ad (sc a p) (0::sc b p)),e)
lemma emob (a b:ℚ) (l) (u r:ℝ) (hu:0 ≤ u) (h:a+b*u=r*(1+u)) : 0<ev (mob a b l).2 u ∧ ev (mob a b l).1 u=ev (mob a b l).2 u*ev l r := by
  induction l with
  --> ⊢ 0 < ev (mob a b []).2 u ∧ ev (mob a b []).1 u = ev (mob a b []).2 u * ev [] r
  | nil => simp [mob,ev]
  | cons c l ih =>
    --> c : ℚ;  ih : 0 < ev (mob a b l).2 u ∧ ev (mob a b l).1 u = ev (mob a b l).2 u * ev l r
    --> ⊢ 0 < ev (mob a b (c :: l)).2 u ∧ ev (mob a b (c :: l)).1 u = ev (mob a b (c :: l)).2 u * ev (c :: l) r
    obtain ⟨p,e⟩ := ih
    --> p : 0 < ev (mob a b l).2 u;  e : ev (mob a b l).1 u = ev (mob a b l).2 u * ev l r
    simp only [mob,ev,ead,esc,e,Rat.cast_zero]
    --> ⊢ 0 < ev (mob a b l).2 u + (0 + u * ev (mob a b l).2 u) ∧ ↑c * (ev (mob a b l).2 u + (0 + u * ev (mob a b l).2 u)) + (↑a * (ev (mob a b l).2 u * ev l r) + (0 + u * (↑b * (ev (mob a b l).2 u * ev l r)))) = (ev (mob a b l).2 u + (0 + u * ev (mob a b l).2 u)) * (↑c + r * ev l r)
    exact ⟨by positivity,by linear_combination ev (mob a b l).2 u*ev l r*h⟩
lemma evp (l:List ℚ) (h:∀ c∈l,0 ≤ c) (x) (hx:0 ≤ x) : 0 ≤ ev l x := by
  induction l with
  | nil => simp [ev]
  | cons c l ih => rw [List.forall_mem_cons] at h;exact add_nonneg (by exact_mod_cast h.1) (mul_nonneg hx (ih h.2))
def ck (l:List ℚ) : ℕ → ℚ → ℚ → Bool
 | 0,_,_=>false
 | n+1,a,b=>(mob a b l).1.all (fun c=>decide (0 ≤ c)) || (ck l n a ((a+b)/2) && ck l n ((a+b)/2) b)
lemma cks (l n a b) (h:ck l n a b=true) (r:ℝ) (u:a ≤ r) (v:r<b) : 0 ≤ ev l r := by
  induction n generalizing a b with
  --> h : ck l 0 a b = true
  | zero => simp [ck] at h
  | succ n ih =>
    --> ih : ∀ (a b : ℚ), ck l n a b = true → ↑a ≤ r → r < ↑b → 0 ≤ ev l r;  h : ck l (n + 1) a b = true
    simp [ck] at h
    --> h : (∀ x ∈ (mob a b l).1, 0 ≤ x) ∨ ck l n a ((a + b) / 2) = true ∧ ck l n ((a + b) / 2) b = true
    rcases h with h|h
    --> h : ∀ x ∈ (mob a b l).1, 0 ≤ x
    · have v := sub_pos.2 v
      --> v : 0 < ↑b - r
      have p := div_nonneg (sub_nonneg.2 u) v.le
      --> p : 0 ≤ (r - ↑a) / (↑b - r)
      obtain ⟨c,d⟩ := emob a b l _ r p (by field_simp;/-> ⊢ ↑a * (↑b - r) + ↑b * (r - ↑a) = r * (↑b - r + (r - ↑a)) -/ ring)
      --> c : 0 < ev (mob a b l).2 ((r - ↑a) / (↑b - r))
      --> d : ev (mob a b l).1 ((r - ↑a) / (↑b - r)) = ev (mob a b l).2 ((r - ↑a) / (↑b - r)) * ev l r
      exact nonneg_of_mul_nonneg_right (d ▸ evp _ h _ p) c
    --> h : ck l n a ((a + b) / 2) = true ∧ ck l n ((a + b) / 2) b = true
    · exact (lt_or_ge r ((a+b)/2:ℚ)).elim (ih _ _ h.1 u) fun k=>ih _ _ h.2 k v
def lpp : List ℚ := [38844926461/1073741824, -1419796207379/402653184, 12299037226397/37748736, -132589074658535/7077888, 1845577137213071/2… (a table of numbers)
def lq : List ℚ := [2756110727/1073741824, 42641000111/402653184, -416936609657/37748736, 3642141885323/3538944, -80391025452719/1327104, 90… (a table of numbers)
def CC : ℚ := 17662/1000
def lt : List ℚ := [3/4,-1]
def ll := ad (mu [0,1] (ad (mu lt (de lpp)) (sc (-3) lpp))) (sc 2 lq)
def la := ad (mu (sc 2 lpp) (ad [-1,CC] (mu lt (ad (mu [3/4,-5] lq) (mu [0,3/2,-2] (de lq)))))) (sc (-1) (mu lt (mu ll ll)))
def lb := sc 2 (mu (mu lt (mu lt lt)) (mu lpp lpp))
def lu : List ℚ := [395553/100000,146882/100000,56026/100000,33392/100000]
def lf := ad (s2 la) (sc (-1) (mu (0::1::lu) (s2 lb)))
lemma lfe : lf=[113889999368486901803/9223372036854775808, -40741064417533445582067/36893488147419103232, 281902103259635058190997341447/11068046444225730969600000, 402249679081375131340597617453/1844674407370955161600000, -36596417752920820973487150685037/3320413933267719290880000, -14262043684317804840886634238267/461168601842738790400000, 33267417028626617053079589170590987/12451552249753947340800000, 364226107716352957753265587071897/115292150460684697600000, -3905720377422573899457616340762428931/9338664187315460505600000, -7242600203623098754754252766414293/28823037615171174400000, 318626075425245476925575931698218192639/7003998140486595379200000, 522945139675687381191304713167770171/32425917317067571200000, -1186233380328944637761420011827704012321/328312412835309158400000, -10235438055065042000922423877302333353/12159718993900339200000, 42845057800921893368858607405637360867019/196987447701185495040000, 163406771632688595349212663174722457319/4559894622712627200000, … (96 more numbers) …, 0] := by decide +kernel
lemma lfs (r:ℝ) : ev lf r=∑ j∈Finset.range 113,Numerics.co j*r^j := by
  have h (l:List ℚ) : ev l r=∑ j∈Finset.range l.length,(l.getD j 0:ℝ)*r^j := by
    induction l with
    --> ⊢ ev [] r = ∑ j ∈ Finset.range [].length, ↑([].getD j 0) * r ^ j
    | nil => simp [ev]
    --> a : ℚ;  h : ev l r = ∑ j ∈ Finset.range l.length, ↑(l.getD j 0) * r ^ j
    --> ⊢ ev (a :: l) r = ∑ j ∈ Finset.range (a :: l).length, ↑((a :: l).getD j 0) * r ^ j
    | cons a l h => simp [ev,h,Finset.sum_range_succ',Finset.mul_sum,pow_succ',mul_left_comm,add_comm (a:ℝ)]
  rw [h,lfe]
  refine Finset.sum_congr rfl fun j hj=>congrArg (·*r^j) ?_
  --> j : ℕ;  hj : j ∈ Finset.range 113  ⊢ (long)
  rw [Finset.mem_range] at hj
  --> hj : j < 113  ⊢ (long)
  interval_cases j <;> simp only [List.getD_cons_succ,List.getD_cons_zero] <;> norm_num [Numerics.co]
lemma c1 (F:Facts) (r:ℝ) (h:0 ≤ r) (b:r<0.8661) : 0 ≤ ev lf r := by
  let i := ⌊r*10000⌋₊
  have u : (i:ℝ) ≤ r*10000 := Nat.floor_le (by positivity)
  have v : r*10000 < i+1 := Nat.lt_floor_add_one _
  have w : i<8661 := by rify;/-> ⊢ ↑i < 8661 -/ linarith
  have H : ∑ k∈Finset.range 112,|Numerics.ta i (k+1)| *(1/10000)^(k+1) ≤ Numerics.ta i 0 := by
    have := F.1 i (by simpa using w)
    --> this : ∑ k ∈ Finset.range 112, |Numerics.ta i (k + 1)| * (1 / 10000) ^ (k + 1) ≤ Numerics.ta i 0
    simpa using this
  have E : ev lf r=∑ k∈Finset.range 113,Numerics.ta i k*(r-i/10000)^k := by
    simp only [lfs,Numerics.ta,Finset.sum_mul];rw [Finset.sum_comm]
    --> ⊢ ∑ j ∈ Finset.range 113, Numerics.co j * r ^ j = ∑ y ∈ Finset.range 113, ∑ x ∈ Finset.range 113, Numerics.co y * (↑i / 10000) ^ (y - x) * ↑(y.choose x) * (r - ↑i / 10000) ^ x
    refine Finset.sum_congr rfl fun j hj=>?_
    --> j : ℕ;  hj : j ∈ Finset.range 113
    --> ⊢ Numerics.co j * r ^ j = ∑ x ∈ Finset.range 113, Numerics.co j * (↑i / 10000) ^ (j - x) * ↑(j.choose x) * (r - ↑i / 10000) ^ x
    conv_lhs => rw [←sub_add_cancel r (i/10000),add_pow,Finset.mul_sum]
    --> ⊢ ∑ i_1 ∈ Finset.range (j + 1), Numerics.co j * ((r - ↑i / 10000) ^ i_1 * (↑i / 10000) ^ (j - i_1) * ↑(j.choose i_1)) = …
    rw [Finset.sum_subset (Finset.range_mono (show j+1 ≤ 113 from Finset.mem_range.1 hj))]
    --> ⊢ ∑ x ∈ Finset.range 113, Numerics.co j * ((r - ↑i / 10000) ^ x * (↑i / 10000) ^ (j - x) * ↑(j.choose x)) = …
    · exact Finset.sum_congr rfl fun k _=>by push_cast;/-> k : ℕ;  x✝ : k ∈ Finset.range 113  ⊢ Numerics.co j * ((r - ↑i / 10000) ^ k * (↑i / 10000) ^ (j - k) * ↑(j.choose k)) = Numerics.co j * (↑i / 10000) ^ (j - k) * ↑(j.choose k) * (r - ↑i / 10000) ^ k -/ ring
    --> ⊢ ∀ x ∈ Finset.range 113, x ∉ Finset.range (j + 1) → Numerics.co j * ((r - ↑i / 10000) ^ x * (↑i / 10000) ^ (j - x) * ↑(j.choose x)) = 0
    · intro k _ hk;/-> k : ℕ;  a✝ : k ∈ Finset.range 113;  hk : k ∉ Finset.range (j + 1)  ⊢ Numerics.co j * ((r - ↑i / 10000) ^ k * (↑i / 10000) ^ (j - k) * ↑(j.choose k)) = 0 -/ simp [Nat.choose_eq_zero_of_lt (show j < k by simpa using hk)]
  rw [E,Finset.sum_range_succ',pow_zero,mul_one]
  --> ⊢ 0 ≤ ∑ k ∈ Finset.range 112, Numerics.ta i (k + 1) * (r - ↑i / 10000) ^ (k + 1) + Numerics.ta i 0
  have d : |r-i/10000| ≤ 1/10000 := abs_le.2 ⟨by linarith,by linarith⟩
  have : |∑ k∈Finset.range 112,Numerics.ta i (k+1)*(r-i/10000)^(k+1)| ≤ Numerics.ta i 0 :=
    (Finset.abs_sum_le_sum_abs _ _).trans (le_trans (Finset.sum_le_sum fun k _=>by rw [abs_mul,abs_pow];gcongr) H)
  linarith [(abs_le.1 this).1]
lemma c2 : ck (ad [-1/100] lpp) 8 0 (3/4)=true := by decide +kernel
def aa : Space := !₂[-0.541,0.087,1.955]
lemma Ule (y:Space) (h:‖y-aa‖<0.8661) : U nuclei y ≤ 1/‖y-aa‖+ev lu ‖y-aa‖ := by
  have k (b:Space) (d:ℝ) (hd:2<d) (H:d^2 ≤ ‖aa-b‖^2) : 1/‖y-b‖ ≤ 1/d+‖y-aa‖/d^2+‖y-aa‖^2/d^3+‖y-aa‖^3/d^3/(d-0.8661) := by
    have : d ≤ ‖aa-b‖ := le_of_sq_le_sq H (norm_nonneg _)
    have p : 0<d-‖y-aa‖ := by linarith
    calc _  ≤  1/(d-‖y-aa‖) := one_div_le_one_div_of_le p (by linarith [norm_sub_le_norm_sub_add_norm_sub aa y b,norm_sub_rev aa y])
      _ = 1/d+‖y-aa‖/d^2+‖y-aa‖^2/d^3+‖y-aa‖^3/d^3/(d-‖y-aa‖) := by field_simp;/-> ⊢ d ^ 3 = (d - ‖y - aa‖) * (d * (d + ‖y - aa‖) + ‖y - aa‖ ^ 2) + ‖y - aa‖ ^ 3 -/ ring
      _  ≤  _ := by gcongr;/-> ⊢ 0 < d - 0.8661 -/ linarith
  have a := k !₂[-0.135,-1.175,0] 2.362 (by norm_num) (by simp [ns,aa,Fin.sum_univ_three];/-> ⊢ 2.362 ^ 2 ≤ (-0.541 + 0.135) ^ 2 + (87e-3 + 1.175) ^ 2 + 1.955 ^ 2 -/ norm_num)
  --> a : 1 / ‖y - !₂[-0.135, -1.175, 0]‖ ≤ 1 / 2.362 + ‖y - aa‖ / 2.362 ^ 2 + ‖y - aa‖ ^ 2 / 2.362 ^ 3 + ‖y - aa‖ ^ 3 / 2.362 ^ 3 / (2.362 - 0.8661)
  have b := k !₂[0.226,2.221,0] 2.994 (by norm_num) (by simp [ns,aa,Fin.sum_univ_three];/-> ⊢ 2.994 ^ 2 ≤ (-0.541 - 0.226) ^ 2 + (87e-3 - 2.221) ^ 2 + 1.955 ^ 2 -/ norm_num)
  --> b : 1 / ‖y - !₂[0.226, 2.221, 0]‖ ≤ 1 / 2.994 + ‖y - aa‖ / 2.994 ^ 2 + ‖y - aa‖ ^ 2 / 2.994 ^ 3 + ‖y - aa‖ ^ 3 / 2.994 ^ 3 / (2.994 - 0.8661)
  have c := k !₂[-0.541,0.087,-1.955] 3.91 (by norm_num) (by simp [ns,aa,Fin.sum_univ_three];/-> ⊢ 3.91 ^ 2 ≤ (1.955 + 1.955) ^ 2 -/ norm_num)
  --> c : 1 / ‖y - !₂[-0.541, 87e-3, -1.955]‖ ≤ 1 / 3.91 + ‖y - aa‖ / 3.91 ^ 2 + ‖y - aa‖ ^ 2 / 3.91 ^ 3 + ‖y - aa‖ ^ 3 / 3.91 ^ 3 / (3.91 - 0.8661)
  have d := k !₂[0.852,-3.178,0] 4.05 (by norm_num) (by simp [ns,aa,Fin.sum_univ_three];/-> ⊢ 4.05 ^ 2 ≤ (-0.541 - 0.852) ^ 2 + (87e-3 + 3.178) ^ 2 + 1.955 ^ 2 -/ norm_num)
  --> d : 1 / ‖y - !₂[0.852, -3.178, 0]‖ ≤ 1 / 4.05 + ‖y - aa‖ / 4.05 ^ 2 + ‖y - aa‖ ^ 2 / 4.05 ^ 3 + ‖y - aa‖ ^ 3 / 4.05 ^ 3 / (4.05 - 0.8661)
  have n := norm_nonneg (y-aa)
  --> n : 0 ≤ ‖y - aa‖
  simp only [U,nuclei,List.map,List.sum_cons,List.sum_nil,lu,ev];rw [←aa];push_cast
  --> ⊢ 5 / ‖y - !₂[-0.135, -1.175, 0]‖ + (4 / ‖y - !₂[0.226, 2.221, 0]‖ + (1 / ‖y - !₂[-0.541, 87e-3, -1.955]‖ + (1 / ‖y - aa‖ + (1 / ‖y - !₂[0.852, -3.178, 0]‖ + 0)))) ≤ 1 / ‖y - aa‖ + (395553 / 100000 + ‖y - aa‖ * (146882 / 100000 + ‖y - aa‖ * (56026 / 100000 + ‖y - aa‖ * (33392 / 100000 + ‖y - aa‖ * 0))))
  linear_combination (norm:=skip) 5*a+4*b+c+d
  simp only [div_eq_mul_inv];norm_num1;linarith [pow_nonneg n 2,pow_nonneg n 3]
def mm (s:ℝ) := max (3/4-s) 0
lemma md (n:ℕ) (s) : HasDerivAt (fun s=>mm s^(n+2)) (-(n+2)*mm s^(n+1)) s := by
  refine hasDerivAt_of_hasDerivAt_of_ne' (x:=3/4) (g:=fun s=> -((n:ℝ)+2)*mm s^(n+1)) (fun y h=>?_) (by unfold mm;fun_prop) (by unfold mm;fun_prop) s
  --> y : ℝ;  h : y ≠ 3 / 4  ⊢ HasDerivAt (fun s => mm s ^ (n + 2)) (-(↑n + 2) * mm y ^ (n + 1)) y
  rcases h.lt_or_gt with h|h
  --> h : y < 3 / 4
  · refine ((((hasDerivAt_id' y).const_sub (3/4)).pow (n+2)).congr_deriv ?_).congr_of_eventuallyEq ?_
    --> ⊢ ↑(n + 2) * (3 / 4 - y) ^ (n + 2 - 1) * -1 = -(↑n + 2) * mm y ^ (n + 1)
    · simp [mm,h.le];/-> ⊢ -((↑n + 2) * (3 / 4 - y) ^ (n + 1)) = (-2 + -↑n) * (3 / 4 - y) ^ (n + 1) -/ ring
    --> ⊢ (fun s => mm s ^ (n + 2)) =ᶠ[𝓝 y] (fun x => 3 / 4 - x) ^ (n + 2)
    · filter_upwards [gt_mem_nhds h] with z h;/-> z : ℝ;  h : z < 3 / 4  ⊢ mm z ^ (n + 2) = ((fun x => 3 / 4 - x) ^ (n + 2)) z -/ simp [mm,h.le]
  --> h : 3 / 4 < y
  · refine ((hasDerivAt_const y (0:ℝ)).congr_deriv (by simp [mm,h.le])).congr_of_eventuallyEq ?_
    --> ⊢ (fun s => mm s ^ (n + 2)) =ᶠ[𝓝 y] fun x => 0
    filter_upwards [lt_mem_nhds h] with z h;/-> z : ℝ;  h : 3 / 4 < z  ⊢ mm z ^ (n + 2) = 0 -/ simp [mm,h.le]
def ww (s) := mm s^3*ev lpp s
def wd (s) := mm s^3*ev (de lpp) s-3*mm s^2*ev lpp s
def uu (s) := mm s^2*ev lq s
lemma wde (s) : HasDerivAt ww (wd s) s := ((md 1 s).mul (ede lpp s)).congr_deriv (by unfold wd;push_cast;/-> ⊢ -(1 + 2) * mm s ^ 2 * ev lpp s + mm s ^ 3 * ev (de lpp) s = mm s ^ 3 * ev (de lpp) s - 3 * mm s ^ 2 * ev lpp s -/ ring)
lemma ude (s) : HasDerivAt uu (mm s^2*ev (de lq) s-2*mm s*ev lq s) s := ((md 0 s).mul (ede lq s)).congr_deriv (by push_cast;/-> ⊢ -(0 + 2) * mm s ^ 1 * ev lq s + mm s ^ 2 * ev (de lq) s = mm s ^ 2 * ev (de lq) s - 2 * mm s * ev lq s -/ ring)
lemma u1 : ContDiff ℝ 1 uu := contDiff_one_iff_deriv.2 ⟨fun s=>(ude s).differentiableAt,by rw [funext fun s=>(ude s).deriv];unfold mm;have := fun l=>(evs l 1).continuous;/-> this : ∀ (l : List ℚ), Continuous (ev l)  ⊢ Continuous fun s => max (3 / 4 - s) 0 ^ 2 * ev (de lq) s - 2 * max (3 / 4 - s) 0 * ev lq s -/ fun_prop⟩
@[fun_prop] lemma wco : Continuous ww := continuous_iff_continuousAt.2 fun s=>(wde s).continuousAt
lemma ppos (s:ℝ) (a:0 ≤ s) (b:s<3/4) : 0<ev lpp s := by
  have := cks _ _ _ _ c2 s (by simpa) (by simpa)
  --> this : 0 ≤ ev (ad [-1 / 100] lpp) s
  rw [ead] at this;norm_num [ev] at this;/-> this : 1 / 100 ≤ ev lpp s -/ linarith
lemma wp (s) (a:0 ≤ s) : 0 ≤ ww s := by
  rcases lt_or_ge s (3/4) with h|h
  --> h : s < 3 / 4
  · exact mul_nonneg (by unfold mm;positivity) (ppos s a h).le
  --> h : 3 / 4 ≤ s
  · simp [ww,mm,h]
lemma point (FF:Facts) (f:X 11 → ℝ) (i) (x:X 11) (h:0<‖x i-aa‖) : f x^2/‖x i-aa‖^2 ≤ ww (‖x i-aa‖^2)*(T f i x-U nuclei (x i)*f x^2)+Z aa uu f i x+CC*f x^2+wd (‖x i-aa‖^2)*f x*Y aa f i x := by
  have S := sqr aa f i x
  --> S : ∀ (b d : ℝ), 0 ≤ 2 * b ^ 2 * T f i x + 2 * b * d * Y aa f i x + d ^ 2 * ‖x i - aa‖ ^ 2
  have u := Ule (x i)
  --> u : ‖x i - aa‖ < 0.8661 → U nuclei (x i) ≤ 1 / ‖x i - aa‖ + ev lu ‖x i - aa‖
  simp only [Z,(ude _).deriv]
  --> ⊢ f x ^ 2 / ‖x i - aa‖ ^ 2 ≤ … + ((uu (‖x i - aa‖ ^ 2) + 2 * ‖x i - aa‖ ^ 2 * (mm (‖x i - aa‖ ^ 2) ^ 2 * ev (de lq) (‖x i - aa‖ ^ 2) - 2 * mm (‖x i - aa‖ ^ 2) * ev lq (‖x i - aa‖ ^ 2))) * f x ^ 2 + 2 * uu (‖x i - aa‖ ^ 2) * f x * Y aa f i x) / ‖x i - aa‖ ^ 2 + ↑CC * f x ^ 2 + …
  generalize ‖x i-aa‖=r at *
  --> r : ℝ;  h : 0 < r;  S : ∀ (b d : ℝ), 0 ≤ 2 * b ^ 2 * T f i x + 2 * b * d * Y aa f i x + d ^ 2 * r ^ 2
  --> u : r < 0.8661 → U nuclei (x i) ≤ 1 / r + ev lu r
  --> ⊢ f x ^ 2 / r ^ 2 ≤ ww (r ^ 2) * … + ((uu (r ^ 2) + 2 * r ^ 2 * (mm (r ^ 2) ^ 2 * ev (de lq) (r ^ 2) - 2 * mm (r ^ 2) * ev lq (r ^ 2))) * f x ^ 2 + 2 * uu (r ^ 2) * f x * Y aa f i x) / r ^ 2 + ↑CC * f x ^ 2 + wd (r ^ 2) * f x * Y aa f i x
  rcases lt_or_ge (r^2) (3/4) with k|k
  swap
  --> k : 3 / 4 ≤ r ^ 2
  · simp [ww,wd,uu,mm,k]
    --> ⊢ f x ^ 2 / r ^ 2 ≤ ↑CC * f x ^ 2
    grw [←k];norm_num [CC];/-> ⊢ f x ^ 2 / (3 / 4) ≤ 8831 / 500 * f x ^ 2 -/ linarith [sq_nonneg (f x)]
  --> k : r ^ 2 < 3 / 4
  have b : r<0.8661 := by nlinarith
  have w := wp (r^2) (sq_nonneg _)
  --> w : 0 ≤ ww (r ^ 2)
  grw [u b]
  --> ⊢ f x ^ 2 / r ^ 2 ≤ ww (r ^ 2) * (T f i x - (1 / r + ev lu r) * f x ^ 2) + … + ↑CC * f x ^ 2 + wd (r ^ 2) * f x * Y aa f i x
  have p := ppos _ (sq_nonneg _) k
  --> p : 0 < ev lpp (r ^ 2)
  have c := c1 FF r h.le b
  --> c : 0 ≤ ev lf r
  have s := mul_nonneg (sub_pos.2 k).le (S ((3/4-r^2)*r^2*ev lpp (r^2)) ((2*ev lq (r^2)+r^2*((3/4-r^2)*ev (de lpp) (r^2)-3*ev lpp (r^2)))*f x))
  --> s : 0 ≤ (3 / 4 - r ^ 2) * (2 * ((3 / 4 - r ^ 2) * r ^ 2 * ev lpp (r ^ 2)) ^ 2 * T f i x + 2 * ((3 / 4 - r ^ 2) * r ^ 2 * ev lpp (r ^ 2)) * ((2 * ev lq (r ^ 2) + r ^ 2 * ((3 / 4 - r ^ 2) * ev (de lpp) (r ^ 2) - 3 * ev lpp (r ^ 2))) * f x) * Y aa f i x + ((2 * ev lq (r ^ 2) + r ^ 2 * ((3 / 4 - r ^ 2) * ev (de lpp) (r ^ 2) - 3 * ev lpp (r ^ 2))) * f x) ^ 2 * r ^ 2)
  have c := mul_nonneg c (sq_nonneg (r*f x))
  --> c : 0 ≤ ev lf r * (r * f x) ^ 2
  simp only [lf,la,lb,ll,lt,ead,emu,esc,es2,ev] at c
  push_cast at c
  simp only [ww,wd,uu,mm,max_eq_left (sub_pos.2 k).le]
  --> ⊢ f x ^ 2 / r ^ 2 ≤ (3 / 4 - r ^ 2) ^ 3 * ev lpp (r ^ 2) * … + (((3 / 4 - r ^ 2) ^ 2 * ev lq (r ^ 2) + 2 * r ^ 2 * ((3 / 4 - r ^ 2) ^ 2 * ev (de lq) (r ^ 2) - 2 * (3 / 4 - r ^ 2) * ev lq (r ^ 2))) * f x ^ 2 + 2 * ((3 / 4 - r ^ 2) ^ 2 * ev lq (r ^ 2)) * f x * Y aa f i x) / r ^ 2 + ↑CC * f x ^ 2 + ((3 / 4 - r ^ 2) ^ 3 * ev (de lpp) (r ^ 2) - 3 * (3 / 4 - r ^ 2) ^ 2 * ev lpp (r ^ 2)) * f x * Y aa f i x
  rw [←sub_nonneg]
  --> ⊢ 0 ≤ … - f x ^ 2 / r ^ 2
  refine (div_nonneg (add_nonneg s c) (show 0≤2*r^4*ev lpp (r^2) by positivity)).trans_eq ?_
  field_simp;ring
def ws (t s:ℝ) := ((3/4-s)^3+((3/4-s)^2+t^2)^(3/2:ℝ))/2*ev lpp s
lemma ws0 (s) : ws 0 s=ww s := by
  have (a:ℝ) : (a^3+(a^2+0^2)^(3/2:ℝ))/2=max a 0^3 := by
    rw [Real.rpow_div_two_eq_sqrt _ (by positivity)];norm_num [Real.sqrt_sq_eq_abs]
    --> ⊢ (a ^ 3 + |a| ^ 3) / 2 = max a 0 ^ 3
    rcases le_total 0 a with h|h
    --> h : 0 ≤ a
    · rw [abs_of_nonneg h,max_eq_left h];/-> ⊢ (a ^ 3 + a ^ 3) / 2 = a ^ 3 -/ ring
    --> h : a ≤ 0
    · rw [abs_of_nonpos h,max_eq_right h];/-> ⊢ (a ^ 3 + (-a) ^ 3) / 2 = 0 ^ 3 -/ ring
  rw [ws,this];/-> ⊢ max (3 / 4 - s) 0 ^ 3 * ev lpp s = ww s -/ rfl
def GG (x:X 11) := ∑ i,ww (‖x i-aa‖^2)
lemma ws1 : ContDiff ℝ 1 fun p:ℝ×X 11=>∑ i,ws p.1 (‖p.2 i-aa‖^2) := ContDiff.sum fun i _=>by
  --> ⊢ ContDiff ℝ 1 fun x => ws x.1 (‖x.2 i - aa‖ ^ 2)
  have : ContDiff ℝ 1 fun p:ℝ×ℝ=>ws p.1 p.2 := ((ContDiff.add (by fun_prop) ((Real.contDiff_rpow_const_of_le (p:=3/2) (n:=1) (by norm_num)).comp (by fun_prop))).div_const 2).mul (by fun_prop)
  exact this.comp (f:=fun p:ℝ×X 11=>(p.1,‖p.2 i-aa‖^2)) (by simp only [ns];/-> ⊢ ContDiff ℝ 1 fun p => (p.1, ∑ x, (p.2 i - aa).ofLp x ^ 2) -/ fun_prop)
lemma var {f} (s:MM.IsState f) (M) (H:∀ x,0<M-GG x) : 0 ≤ ∫ x,q (V e0) (fun x=>√(M-GG x)*f x) x := by
  let G (t:ℝ) (x:X 11) := √(√((M-∑ i,ws t (‖x i-aa‖^2))^2+t^2))
  have p (t:ℝ) (x:X 11) : 0<(M-∑ i,ws t (‖x i-aa‖^2))^2+t^2 := by
    by_cases h:t=0
    --> h : t = 0
    · simpa [h,ws0,GG] using pow_pos (H x) 2
    --> h : ¬t = 0
    · positivity
  have e (x) : G 0 x=√(M-GG x) := by
    simp only [G,ws0];rw [←GG];/-> ⊢ √√((M - GG x) ^ 2 + 0 ^ 2) = √(M - GG x) -/ simp [(H x).le]
  simp only [←e]
  --> ⊢ 0 ≤ ∫ (x : X 11), q (V e0) (fun x => G 0 x * f x) x
  refine _root_.limm (s.1.of_le o1) s.2.1 G (((((contDiff_const.sub ws1).pow 2).add (contDiff_fst.pow 2)).sqrt fun x=>(p _ _).ne').sqrt fun x=>(Real.sqrt_pos.2 (p _ _)).ne') fun t ht=>pos0 _ (ContDiff.mul ?_ s.1) (by csp s.2.1) ?_
  --> t : ℝ;  ht : t > 0  ⊢ ContDiff ℝ oo (G t)
  · have : ContDiff ℝ oo (ws t) := ((ContDiff.add (by fun_prop) (ContDiff.rpow_const_of_ne (by fun_prop) fun x=>by positivity)).div_const 2).mul (evs _ _)
    exact (ContDiff.sqrt (by simp only [ns];fun_prop) fun x=>(p t x).ne').sqrt fun x=>(Real.sqrt_pos.2 (p _ _)).ne'
  --> t : ℝ;  ht : t > 0  ⊢ Pauli 6 fun x => G t x * f x
  · intro a b u v x
    --> a b : Fin 11;  u : a ≠ b;  v : ↑a < 6 ↔ ↑b < 6;  x : Fin 11 → Space
    --> ⊢ (fun x => G t x * f x) (x ∘ ⇑(Equiv.swap a b)) = -(fun x => G t x * f x) x
    dsimp only;rw [s.2.2.1 a b u v x];/-> ⊢ G t (x ∘ ⇑(Equiv.swap a b)) * -f x = -(G t x * f x) -/ simp only [G,Function.comp,Equiv.sum_comp (Equiv.swap a b) (fun i=>ws t (‖x i-aa‖^2)),mul_neg]
lemma est (FF:Facts) {f} (s:MM.IsState f) (M) (H:∀ x,0<M-GG x) (K:∀ (x:X 11) i,wd (‖x i-aa‖^2)^2*‖x i-aa‖^2/(M-GG x) ≤ 0.0001) : mean (fun x=>∑ i,1/‖x i-aa‖^2) f ≤ 11*(CC+0.0001)+M*∫ x,q (V e0) f x := by
  have h := s.1.of_le o1
  --> h : ContDiff ℝ 1 f
  have c := s.2.1
  --> c : HasCompactSupport f
  have g : ContDiff ℝ 1 GG := by
    have := ws1.comp (f:=fun x:X 11=>((0:ℝ),x)) (by fun_prop)
    --> this : ContDiff ℝ 1 ((fun p => ∑ i, ws p.1 (‖p.2 i - aa‖ ^ 2)) ∘ fun x => (0, x))
    simp only [Function.comp_def,ws0] at this;/-> this : ContDiff ℝ 1 fun x => ∑ x_1, ww (‖x x_1 - aa‖ ^ 2) -/ exact this
  have F : ContDiff ℝ 1 fun x=>√(M-GG x)*f x := ((contDiff_const.sub g).sqrt fun x=>(H x).ne').mul h
  let a (i) (x:X 11) := ww (‖x i-aa‖^2)*(T f i x-U nuclei (x i)*f x^2)
  let b (i) (x:X 11) := ww (‖x i-aa‖^2)*q (V e0) f x
  have A (i) : Integrable (a i) := imul ((iT h c i).sub' (iU h c _ i)) (by csp c) (by fun_prop)
  have B (i) : Integrable (b i) := imul (iq h c _) (by csp c) (by fun_prop)
  have J (i) := sg i aa (h:=fun x=>f x^2) (by fun_prop) (by csp c)
  --> J : ∀ (i : Fin 11), Integrable (fun x => f x ^ 2 / ‖x i - aa‖ ^ 2) volume
  let r (i) (x:X 11) := a i x-b i x+Z aa uu f i x+(CC+0.0001)*f x^2-f x^2/‖x i-aa‖^2
  have R (i) : Integrable (r i) ∧ ∫ x,r i x ≤ (CC+0.0001)-∫ x,f x^2/‖x i-aa‖^2 := by
    obtain ⟨z,z0⟩ := zz h c aa i u1
    --> z : Integrable (Z aa uu f i) volume;  z0 : ∫ (x : X 11), Z aa uu f i x = 0
    have n := (i2 h c).const_mul (CC+0.0001)
    --> n : Integrable (fun x => (↑CC + 1e-4) * f x ^ 2) volume
    have k := (A i).sub' (B i)
    --> k : Integrable (fun a_1 => a i a_1 - b i a_1) volume
    refine ⟨((k.fun_add z).fun_add n).sub' (J i),?_⟩
    --> ⊢ ∫ (x : X 11), r i x ≤ ↑CC + 1e-4 - ∫ (x : Fin 11 → Space), f x ^ 2 / ‖x i - aa‖ ^ 2
    simp only [r]
    --> ⊢ ∫ (x : X 11), a i x - b i x + Z aa uu f i x + (↑CC + 1e-4) * f x ^ 2 - f x ^ 2 / ‖x i - aa‖ ^ 2 ≤ …
    rw [integral_sub ((k.fun_add z).fun_add n) (J i),integral_add (k.fun_add z) n,integral_add k z,integral_sub (A i) (B i),integral_const_mul,s.2.2.2,z0]
    --> ⊢ ((∫ (a_1 : X 11), a i a_1) - ∫ (a : X 11), b i a) + 0 + (↑CC + 1e-4) * 1 - ∫ (a : X 11), f a ^ 2 / ‖a i - aa‖ ^ 2 ≤ …
    have : ∫ x,a i x ≤ ∫ x,b i x := slice pos0 s.1 c s.2.2.1 i (fun y=>ww (‖y-aa‖^2)) (by fun_prop) fun y=>wp _ (sq_nonneg _)
    linarith
  have t (i x) : T (fun x=>√(M-GG x)*f x) i x=(M-GG x)*T f i x-wd (‖x i-aa‖^2)*f x*Y aa f i x+wd (‖x i-aa‖^2)^2*‖x i-aa‖^2/(M-GG x)*f x^2/2 := by
    have l (k) : HasDerivAt (fun t:ℝ=>GG (x+t•(Pi.single i (ee k):X 11))) (2*wd (‖x i-aa‖^2)*(x i-aa) k) 0 := by
      refine (HasDerivAt.fun_sum (A':=fun j=>if j=i then 2*wd (‖x i-aa‖^2)*(x i-aa) k else 0) fun j _=>?_).congr_deriv (by simp)
      --> j : Fin 11;  x✝ : j ∈ Finset.univ
      --> ⊢ HasDerivAt (fun t => ww (‖(x + t • Pi.single i (ee k)) j - aa‖ ^ 2)) (if j = i then 2 * wd (‖x i - aa‖ ^ 2) * (x i - aa).ofLp k else 0) 0
      by_cases u:j=i
      --> u : j = i
      · rw [u,if_pos rfl];/-> ⊢ HasDerivAt (fun t => ww (‖(x + t • Pi.single i (ee k)) i - aa‖ ^ 2)) (2 * wd (‖x i - aa‖ ^ 2) * (x i - aa).ofLp k) 0 -/ exact rad aa x i k (wde _)
      --> u : ¬j = i
      · simpa [u] using hasDerivAt_const (0:ℝ) (ww (‖x j-aa‖^2))
    have d (k) := Dq F ((((l k).const_sub M).sqrt (H _).ne').mul (line h x (Pi.single i (ee k))))
    --> d : ∀ (k : Fin 3), D (fun x => √(M - GG x) * f x) i k x = -(2 * wd (‖x i - aa‖ ^ 2) * (x i - aa).ofLp k) / (2 * √(M - GG (x + 0 • Pi.single i (ee k)))) * f (x + 0 • Pi.single i (ee k)) + √(M - GG (x + 0 • Pi.single i (ee k))) * (fderiv ℝ f x) (Pi.single i (ee k))
    simp only [T,d,zero_smul,add_zero]
    --> ⊢ (∑ x_1, (-(2 * wd (‖x i - aa‖ ^ 2) * (x i - aa).ofLp x_1) / (2 * √(M - GG x)) * f x + √(M - GG x) * (fderiv ℝ f x) (Pi.single i (ee x_1))) ^ 2) / 2 = (M - GG x) * ((∑ k, D f i k x ^ 2) / 2) - … + …
    have e := Real.sq_sqrt (H x).le
    --> e : √(M - GG x) ^ 2 = M - GG x
    have p := Real.sqrt_pos.2 (H x)
    --> p : 0 < √(M - GG x)
    generalize √(M-GG x)=v at e p ⊢
    --> v : ℝ;  e : v ^ 2 = M - GG x;  p : 0 < v  ⊢ (∑ x_1, (… / (2 * v) * f x + v * …) ^ 2) / 2 = …
    rw [←e];generalize wd _=w
    --> w : ℝ
    --> ⊢ (∑ x_1, (-(2 * w * (x i - aa).ofLp x_1) / (2 * v) * f x + …) ^ 2) / 2 = v ^ 2 * ((∑ k, D f i k x ^ 2) / 2) - w * f x * Y aa f i x + w ^ 2 * ‖x i - aa‖ ^ 2 / v ^ 2 * f x ^ 2 / 2
    simp only [Y,D,ns,Fin.sum_univ_three];field_simp;ring
  have I := integrable_finset_sum Finset.univ fun i _=>(R i).1
  --> I : Integrable (fun a => ∑ i, r i a) volume
  have Q := (iq h c e0).const_mul M
  --> Q : Integrable (fun x => M * q (V e0) f x) volume
  have m := integral_mono_ae (iq F (by csp c) e0) (Q.fun_add I) (by
    --> ⊢ (q (V e0) fun x => √(M - GG x) * f x) ≤ᵐ[volume] fun i => M * q (V e0) f i + ∑ i_1, r i_1 i
    filter_upwards [ae_all_iff.2 fun i=>aen i aa] with x hx
    --> x : X 11;  hx : ∀ (i : Fin 11), 0 < ‖x i - aa‖
    --> ⊢ q (V e0) (fun x => √(M - GG x) * f x) x ≤ M * q (V e0) f x + ∑ i, r i x
    have : ∑ i,T (fun x=>√(M-GG x)*f x) i x ≤ ∑ i,((M-GG x)*T f i x+b i x+r i x) := Finset.sum_le_sum fun i _=>by
      --> i : Fin 11;  x✝ : i ∈ Finset.univ
      --> ⊢ T (fun x => √(M - GG x) * f x) i x ≤ (M - GG x) * T f i x + b i x + r i x
      simp only [t,r,a];/-> ⊢ (M - GG x) * T f i x - wd (‖x i - aa‖ ^ 2) * f x * Y aa f i x + wd (‖x i - aa‖ ^ 2) ^ 2 * ‖x i - aa‖ ^ 2 / (M - GG x) * f x ^ 2 / 2 ≤ (M - GG x) * T f i x + b i x + (ww (‖x i - aa‖ ^ 2) * (T f i x - U nuclei (x i) * f x ^ 2) - b i x + Z aa uu f i x + (↑CC + 1e-4) * f x ^ 2 - f x ^ 2 / ‖x i - aa‖ ^ 2) -/ linarith [point FF f i x (hx i),mul_le_mul_of_nonneg_right (K x i) (sq_nonneg (f x)),sq_nonneg (f x)]
    simp only [Finset.sum_add_distrib,b,←Finset.mul_sum,←Finset.sum_mul] at this
    --> this : … ≤ (M - GG x) * ∑ i, T f i x + (∑ i, ww (‖x i - aa‖ ^ 2)) * q (V e0) f x + ∑ x_1, r x_1 x
    rw [←GG] at this
    --> this : ∑ i, T (fun x => √(M - GG x) * f x) i x ≤ (M - GG x) * ∑ i, T f i x + GG x * q (V e0) f x + ∑ x_1, r x_1 x
    simp only [q,mul_pow,Real.sq_sqrt (H x).le] at this ⊢;/-> this : … ≤ (M - GG x) * ∑ i, T f i x + GG x * (∑ i, T f i x + V e0 x * f x ^ 2) + ∑ x_1, r x_1 x  ⊢ ∑ i, T (fun x => √(M - GG x) * f x) i x + V e0 x * ((M - GG x) * f x ^ 2) ≤ M * (∑ i, T f i x + V e0 x * f x ^ 2) + ∑ i, r i x -/ linarith)
  --> m : ∫ (x : X 11), q (V e0) (fun x => √(M - GG x) * f x) x ≤ ∫ (x : X 11), M * q (V e0) f x + ∑ i, r i x
  rw [integral_add Q I,integral_const_mul,integral_finset_sum _ fun i _=>(R i).1] at m
  --> m : … ≤ (M * ∫ (a : X 11), q (V e0) f a) + ∑ i, ∫ (a : X 11), r i a
  have z := Finset.sum_le_sum (s:=Finset.univ) fun i _=>(R i).2
  --> z : ∑ i, ∫ (x : X 11), r i x ≤ ∑ i, (↑CC + 1e-4 - ∫ (x : Fin 11 → Space), f x ^ 2 / ‖x i - aa‖ ^ 2)
  simp only [Finset.sum_sub_distrib,Finset.sum_const,Finset.card_univ,Fintype.card_fin,nsmul_eq_mul,Nat.cast_ofNat] at z
  --> z : ∑ i, ∫ (x : X 11), r i x ≤ 11 * (↑CC + 1e-4) - ∑ x, ∫ (x_1 : Fin 11 → Space), f x_1 ^ 2 / ‖x_1 x - aa‖ ^ 2
  simp only [mean,Finset.sum_mul,one_div_mul_eq_div]
  --> ⊢ ∫ (x : Fin 11 → Space), ∑ x_1, f x ^ 2 / ‖x x_1 - aa‖ ^ 2 ≤ 11 * (↑CC + 1e-4) + M * ∫ (x : X 11), q (V e0) f x
  rw [integral_finset_sum _ fun i _=>J i];/-> ⊢ ∑ i, ∫ (a : X 11), f a ^ 2 / ‖a i - aa‖ ^ 2 ≤ 11 * (↑CC + 1e-4) + M * ∫ (x : X 11), q (V e0) f x -/ linarith [var s M H]
lemma bnd (g:ℝ → ℝ) (c:Continuous g) (h:∀ s,3/4 ≤ s → g s=0) : ∃ K>0,∀ s,0 ≤ s → g s ≤ K := by
  obtain ⟨K,H⟩ := (isCompact_Icc (a:=(0:ℝ)) (b:=3/4)).exists_bound_of_continuousOn c.continuousOn
  --> K : ℝ;  H : ∀ x ∈ Set.Icc 0 (3 / 4), ‖g x‖ ≤ K
  refine ⟨max K 1,by positivity,fun s a=>?_⟩
  --> s : ℝ;  a : 0 ≤ s  ⊢ g s ≤ max K 1
  rcases le_total s (3/4) with b|b
  --> b : s ≤ 3 / 4
  · exact le_max_of_le_left ((le_abs_self _).trans (H s ⟨a,b⟩))
  --> b : 3 / 4 ≤ s
  · simp [h s b]
theorem main : Facts → Claim (0) ∧ ¬Claim (194.285) := by
  intro FF
  --> FF : Facts
  let S := {a:ℝ|∃ ε>0,∀ f,MM.IsState f → MM.energy f ≤ MM.groundEnergy+ε → a ≤ mean (fun x=>∑ i,1/‖x i-aa‖^2) f}
  change 0 ≤ sSup S ∧ ¬ _ ≤ sSup S
  --> ⊢ 0 ≤ sSup S ∧ ¬194.285 ≤ sSup S
  refine ⟨Real.sSup_nonneg' ⟨0,⟨1,one_pos,fun f _ _=>by unfold mean;positivity⟩,le_rfl⟩,not_le.2 ?_⟩
  --> ⊢ sSup S < 194.285
  by_cases ex:∃ f,MM.IsState f
  swap
  --> ex : ¬∃ f, MM.IsState f
  · rw [show S=Set.univ from Set.eq_univ_of_forall fun a=>⟨1,one_pos,fun f s=>(ex ⟨f,s⟩).elim⟩,Real.sSup_univ];/-> ⊢ 0 < 194.285 -/ norm_num
  --> ex : ∃ f, MM.IsState f
  refine (Real.sSup_le (a:=11*(CC+0.0001)+0.001) ?_ (by norm_num [CC])).trans_lt (by norm_num [CC])
  --> ⊢ ∀ x ∈ S, x ≤ 11 * (↑CC + 1e-4) + 1e-3
  rintro a ⟨ε,he,H⟩
  --> a ε : ℝ;  he : ε > 0
  --> H : ∀ (f : (Fin 11 → Space) → ℝ), MM.IsState f → MM.energy f ≤ MM.groundEnergy + ε → a ≤ mean (fun x => ∑ i, 1 / ‖x i - aa‖ ^ 2) f
  --> ⊢ a ≤ 11 * (↑CC + 1e-4) + 1e-3
  obtain ⟨A,a0,hA⟩ := bnd ww wco fun s h=>by simp [ww,mm,h]
  --> A : ℝ;  a0 : A > 0;  hA : ∀ (s : ℝ), 0 ≤ s → ww s ≤ A
  obtain ⟨B,b0,hB⟩ := bnd (fun s=>wd s^2*s) (by unfold wd mm;have := fun l=>(evs l 1).continuous;fun_prop) fun s h=>by simp [wd,mm,h]
  --> B : ℝ;  b0 : B > 0;  hB : ∀ (s : ℝ), 0 ≤ s → wd s ^ 2 * s ≤ B
  let M := 11*A+10000*B
  have m : 0<M := by positivity
  have g (x:X 11) : 10000*B ≤ M-GG x := by
    have : GG x ≤ ∑ i:Fin 11,A := Finset.sum_le_sum fun i _=>hA _ (sq_nonneg _)
    simp at this;/-> this : GG x ≤ 11 * A -/ linarith
  have p (x) : 0<M-GG x := by linarith [g x]
  obtain ⟨_,⟨f,s,rfl⟩,l⟩ := Real.lt_sInf_add_pos (Set.Nonempty.image MM.energy (s:={f|MM.IsState f}) ex) (ε:=min ε (0.001/M)) (by positivity)
  --> f : (Fin 11 → Space) → ℝ;  s : f ∈ {f | MM.IsState f}
  --> l : MM.energy f < sInf (MM.energy '' {f | MM.IsState f}) + min ε (1e-3 / M)
  change _<MM.groundEnergy+_ at l
  --> l : MM.energy f < MM.groundEnergy + min ε (1e-3 / M)
  have u := H f s (by linarith [min_le_left ε (0.001/M)])
  --> u : a ≤ mean (fun x => ∑ i, 1 / ‖x i - aa‖ ^ 2) f
  have v := est FF s M p fun x i=>by rw [div_le_iff₀ (p x)];/-> x : X 11;  i : Fin 11  ⊢ wd (‖x i - aa‖ ^ 2) ^ 2 * ‖x i - aa‖ ^ 2 ≤ 1e-4 * (M - GG x) -/ linarith [g x,hB _ (sq_nonneg ‖x i-aa‖)]
  --> v : mean (fun x => ∑ i, 1 / ‖x i - aa‖ ^ 2) f ≤ 11 * (↑CC + 1e-4) + M * ∫ (x : X 11), q (V e0) f x
  have : ∫ x,q (V e0) f x ≤ 0.001/M := by rw [en s,e0];/-> ⊢ MM.energy f + (nuclearRepulsion nuclei - MM.groundEnergy) - nuclearRepulsion nuclei ≤ 1e-3 / M -/ linarith [min_le_right ε (0.001/M)]
  rw [le_div_iff₀ m] at this;/-> this : (∫ (x : X 11), q (V e0) f x) * M ≤ 1e-3 -/ linarith
```
